# Second-order energy of 3 electrons in 1/Z: bounds proved in Lean

## Problem

I want rigorous lower and upper bounds on the coefficient e₂, in hartree, in the expansion e₀Z² + e₁Z + e₂ + O(1/Z) of the lowest energy of 3 electrons around a nucleus of large charge Z. The Hamiltonian is the nonrelativistic Coulomb one, with a fixed point nucleus.

## Result

The exact value is -0.40816616526094788645463801855600029576509344652766975189227560481270449874812… The proved lower and upper bounds agree to 179 decimal places. The bounds differ by 1.5e-180 of the size of the lower one.

## The claim in Lean 4

```lean
import Mathlib

open MeasureTheory

abbrev Space := EuclideanSpace ℝ (Fin 3)

/-- `N` quantum particles: their masses, their potential energy, and a condition on their wave function. -/
structure Particles (N : ℕ) where
  mass : Fin N → ℝ
  potential : (Fin N → Space) → ℝ
  Allowed : ((Fin N → Space) → ℝ) → Prop

def Particles.IsState {N : ℕ} (S : Particles N) (ψ : (Fin N → Space) → ℝ) : Prop :=
  ContDiff ℝ (⊤ : ℕ∞) ψ ∧ HasCompactSupport ψ ∧ S.Allowed ψ ∧ ∫ x, ψ x ^ 2 = 1

noncomputable def kinetic {N : ℕ} (mass : Fin N → ℝ) (ψ : (Fin N → Space) → ℝ)
    (x : Fin N → Space) : ℝ :=
  ∑ i, ∑ k, fderiv ℝ ψ x (Pi.single i (EuclideanSpace.single k 1)) ^ 2 / (2 * mass i)

noncomputable def Particles.energy {N : ℕ} (S : Particles N) (ψ : (Fin N → Space) → ℝ) : ℝ :=
  ∫ x, (kinetic S.mass ψ x + S.potential x * ψ x ^ 2)

noncomputable def Particles.groundEnergy {N : ℕ} (S : Particles N) : ℝ :=
  sInf (S.energy '' {ψ | S.IsState ψ})

/-- The Pauli principle for electrons, of which the first `up` have spin up and the rest spin down. -/
def Pauli {N : ℕ} (up : ℕ) (ψ : (Fin N → Space) → ℝ) : Prop :=
  ∀ i j : Fin N, i ≠ j → (i.val < up ↔ j.val < up) → ∀ x, ψ (x ∘ Equiv.swap i j) = -ψ x

/-- The Coulomb energy of electrons at `x`, among nuclei given as (charge, position). -/
noncomputable def coulomb {N : ℕ} (nuclei : List (ℝ × Space)) (x : Fin N → Space) : ℝ :=
  ∑ i, ((∑ j ∈ Finset.Iio i, 1 / ‖x i - x j‖) - (nuclei.map fun n => n.1 / ‖x i - n.2‖).sum)

/-- The Coulomb repulsion of the nuclei, with each pair counted once. -/
noncomputable def nuclearRepulsion : List (ℝ × Space) → ℝ
  | [] => 0
  | n :: rest => (rest.map fun m => n.1 * m.1 / ‖n.2 - m.2‖).sum + nuclearRepulsion rest

/-- `N` electrons, `up` of them with spin up, among fixed nuclei. -/
noncomputable def molecule (N up : ℕ) (nuclei : List (ℝ × Space)) : Particles N where
  mass _ := 1
  potential x := coulomb nuclei x + nuclearRepulsion nuclei
  Allowed := Pauli up

/-- The same particles, with a further condition on their wave function. -/
def Particles.restrict {N : ℕ} (S : Particles N) (P : ((Fin N → Space) → ℝ) → Prop) : Particles N :=
  { S with Allowed := fun ψ => S.Allowed ψ ∧ P ψ }

/-- The same particles, with `V` added to their potential energy. -/
def Particles.perturb {N : ℕ} (S : Particles N) (V : (Fin N → Space) → ℝ) : Particles N :=
  { S with potential := fun x => S.potential x + V x }

/-- The energy levels, by the min-max principle. They are counted from 0, with multiplicity. -/
noncomputable def Particles.level {N : ℕ} (S : Particles N) (k : ℕ) : ℝ :=
  sInf {E | ∃ ψ : Fin (k + 1) → (Fin N → Space) → ℝ, ∀ c : Fin (k + 1) → ℝ, ∑ a, c a ^ 2 = 1 →
    S.IsState (∑ a, c a • ψ a) ∧ S.energy (∑ a, c a • ψ a) ≤ E}

noncomputable def mean {N : ℕ} (f ψ : (Fin N → Space) → ℝ) : ℝ :=
  ∫ x, f x * ψ x ^ 2

/-- The value of `A` in the ground state, or its least value if there are several: the lower limit of
`A ψ` as the energy of `ψ` tends to the lowest. -/
noncomputable def Particles.groundValue {N : ℕ} (S : Particles N) (A : ((Fin N → Space) → ℝ) → ℝ) : ℝ :=
  sSup {a | ∃ ε > 0, ∀ ψ, S.IsState ψ → S.energy ψ ≤ S.groundEnergy + ε → a ≤ A ψ}

/-- Electrons in the potential `v`, with their repulsion multiplied by `coupling`. -/
noncomputable def inPotential (N up : ℕ) (coupling : ℝ) (v : Space → ℝ) : Particles N where
  mass _ := 1
  potential x := coupling * (∑ i, ∑ j ∈ Finset.Iio i, 1 / ‖x i - x j‖) + ∑ i, v (x i)
  Allowed := Pauli up

/-- The energy divided by `Z²`, where `t = 1 / Z`. -/
noncomputable def scaledEnergy (t : ℝ) : ℝ :=
  (inPotential 3 2 t fun r => -1 / ‖r‖).groundEnergy

noncomputable def quantity : ℝ :=
  Filter.liminf (fun t => (scaledEnergy (2 * t) - 2 * scaledEnergy t + scaledEnergy 0) / (2 * t ^ 2))
    (nhdsWithin 0 (Set.Ioi 0))

def Claim (bound : ℝ) : Prop :=
  bound ≤ quantity
```

## Numerical facts

These assertions were checked in ball arithmetic. The proof assumes them, as the proposition `Facts` about exact real numbers, with their definitions in the namespace `Numerics`. A body of `...` stands for an array in the certificate.

```python
bits = 2048
def NK() -> Nat: ...
def NI() -> Nat: ...
def NG() -> Nat: ...
def NR() -> Nat: ...
def RK() -> Nat: ...
def NT() -> Nat: ...
def SH() -> Nat: ...
def dl(w: Nat, k: Nat) -> Nat: ...
def dx(w: Nat, a: Nat) -> Nat: ...
def rk(w: Nat, d: Nat, i: Nat) -> Nat: ...
def xp(d: Nat, i: Nat) -> Nat: ...
def up(w: Nat, r: Nat) -> Nat: ...
def lo(t: Nat) -> Nat: ...
def hi(t: Nat) -> Nat: ...
def word(t: Nat) -> Nat: ...
ND = 2*NI()
def dg(w: Nat, i: Nat) -> Nat: return 2*i+w//2
# Decoding of the trial functions. The proof uses nothing about it.
def z0x0(t: Nat) -> Real:
    u = t//1%16
    return 0x9f0620edbe59e7c8029725…(506 characters) if u==0 else 0xd54c24a6859cda71212931…(506 characters) if u==1 else 0x3333333333333333333333…(506 characters) if u==2 else 0x8888888888888888888888…(506 characters) if u==3 else 0x5555555555555555555555…(506 characters) if u==4 else 0x9999999999999999999999…(506 characters) if u==5 else 0x7777777777777777777777…(506 characters) if u==6 else 0xbbbbbbbbbbbbbbbbbbbbbb…(506 characters) if u==7 else 0x2222222222222222222222…(506 characters) if u==8 else 0x6666666666666666666666…(506 characters) if u==9 else 0xaaaaaaaaaaaaaaaaaaaaaa…(506 characters) if u==10 else 0xeeeeeeeeeeeeeeeeeeeeee…(506 characters) if u==11 else 0x3333333333333333333333…(506 characters) if u==12 else 0x3333333333333333333333…(506 characters) if u==13 else 0x7777777777777777777777…(506 characters) if u==14 else 0xbbbbbbbbbbbbbbbbbbbbbb…(506 characters)
# Left out here: 1401 repetitive lines, which define z0x1, z0x2, z0x3, z0x4, z0x5, z0x6, z0x7, z0x8, z0x9, z0x10, z0x11, z0x12 and more.

def z1x0(t: Nat) -> Real:
    u = t//16%16
    return z0x0(t) if u==0 else z0x1(t) if u==1 else z0x2(t) if u==2 else z0x3(t) if u==3 else z0x4(t) if u==4 else z0x5(t) if u==5 else z0x6(t) if u==6 else z0x7(t) if u==7 else z0x8(t) if u==8 else z0x9(t) if u==9 else z0x10(t) if u==10 else z0x11(t) if u==11 else z0x12(t) if u==12 else z0x13(t) if u==13 else z0x14(t) if u==14 else z0x15(t)
# Left out here: 84 repetitive lines, which define z1x1, z1x2, z1x3, z1x4, z1x5, z1x6, z1x7, z1x8, z1x9, z1x10, z1x11, z1x12 and more.

def z1x29(t: Nat) -> Real:
    u = t//16%16
    return z0x464(t) if u==0 else z0x465(t) if u==1 else z0x466(t) if u==2 else z0x467(t)
def z2x0(t: Nat) -> Real:
    u = t//256%16
    return z1x0(t) if u==0 else z1x1(t) if u==1 else z1x2(t) if u==2 else z1x3(t) if u==3 else z1x4(t) if u==4 else z1x5(t) if u==5 else z1x6(t) if u==6 else z1x7(t) if u==7 else z1x8(t) if u==8 else z1x9(t) if u==9 else z1x10(t) if u==10 else z1x11(t) if u==11 else z1x12(t) if u==12 else z1x13(t) if u==13 else z1x14(t) if u==14 else z1x15(t)
def z2x1(t: Nat) -> Real:
    u = t//256%16
    return z1x16(t) if u==0 else z1x17(t) if u==1 else z1x18(t) if u==2 else z1x19(t) if u==3 else z1x20(t) if u==4 else z1x21(t) if u==5 else z1x22(t) if u==6 else z1x23(t) if u==7 else z1x24(t) if u==8 else z1x25(t) if u==9 else z1x26(t) if u==10 else z1x27(t) if u==11 else z1x28(t) if u==12 else z1x29(t)
def z3x0(t: Nat) -> Real:
    u = t//4096%16
    return z2x0(t) if u==0 else z2x1(t)
def flo(x: Real, n: Nat) -> Nat: return 0 if n == 0 else flo(x,n-1) if x < 2**(n-1) else 2**(n-1)+flo(x-2**(n-1),n-1)
@table(7488,63)
def rem(t: Nat, q: Nat) -> Real: return z3x0(t)/real(2)**1984 if q == 0 else (rem(t,q-1)-flo(rem(t,q-1),32))*4294967296
@table(471744)
def wl(t: Nat) -> Nat: return flo(rem(t//63,t%63),32)
def wd(t: Nat) -> Nat: return wl(t) if t < 471744 else word(t-471744)
@table(NT())
def low(t: Nat) -> Nat: return lo(0) if t == 0 else (low(t-1)+lo(t)) % 256
def ln(t: Nat) -> Nat: return low(t)+256*hi(t)
@table(NT())
def off(t: Nat) -> Nat: return 0 if t == 0 else off(t-1)+ln(t-1)
@table(2600)
def two(n: Nat) -> Real: return real(2)**n
def get(o: Nat, n: Nat) -> Nat: return (wd(o//32)+4294967296*wd(o//32+1))//2**(o%32) % 2**n
def num(t: Nat) -> Real: return 0 if ln(t) == 0 else (1-real(2*get(off(t),1)))*(two(ln(t)-1)+sum(get(off(t)+1+32*q,min(32,ln(t)-1-32*q))*two(32*q) for q in range((ln(t)+30)//32)))
def fix(t: Nat) -> Real: return num(t)/two(1200)
@table(3,NR(),RK())
def UU(w: Nat, a: Nat, r: Nat) -> Real: return num(20000+(w*RK()+r)*NR()+a)/two(up(w,r)+SH())
@table(3,NI(),ND,RK())
def LL(w: Nat, i: Nat, d: Nat, r: Nat) -> Real: return num(20000+3*RK()*NR()+((w*RK()+r)*NI()+i)*ND+d) if r < rk(w,d,i) else 0
@table(2,NR(),3)
def rc(v: Nat, a: Nat, q: Nat) -> Real: return fix(10+(v*3+q)*NR()+a)
@table(2,NR(),2,NK())
def RP(v: Nat, a: Nat, j: Nat, k: Nat) -> Real: return (fix(3000+v*12+a*4+j*2+k) if k < 2 else 0) if a < 3 else ((0 if k == 0 else RP(v,a-2,j,k-1))-rc(v,a-2,0)*RP(v,a-2,j,k)-rc(v,a-1,1)*RP(v,a-1,j,k)-rc(v,a-2,1)*RP(v,a-3,j,k)-rc(v,a-2,2)*RP(v,a-4,j,k))/rc(v,a,2)
@table(ND,ND)
def ch(n: Nat, k: Nat) -> Real: return (-1)**k*choose(n,k)
@table(ND,ND,ND)
def jac(n: Nat, e: Nat, d: Nat) -> Real: return (-1)**(d+n)*ch(d-n,e-n)*choose(d+e+1,d-n) if n <= e and e <= d else 0
@table(ND,ND)
def leg(e: Nat, n: Nat) -> Real: return ch(n,(n-e)//2)*choose(n+e,n)/two(n)
def Y0(w: Nat, a: Nat, i: Nat, d: Nat) -> Real: return sum(LL(w,i,d,r)*UU(w,a,r) for r in range(rk(w,d,i)))*two(xp(d,i))
@table(NI())
def tr(i: Nat) -> Nat: return i*(2*NI()+1-i)
NP = NI()*(NI()+1)
@table(NP)
def ti(t: Nat) -> Nat: return sum(1 if tr(i) <= t else 0 for i in range(NI()))-1
def td(t: Nat) -> Nat: return t-tr(ti(t))+2*ti(t)
def at(d: Nat, i: Nat) -> Nat: return tr(i)+d-2*i
@table(3,NR(),NP)
def Y1(w: Nat, a: Nat, t: Nat) -> Real: return Y0(w,a,ti(t),td(t)) if td(t) < dx(w,a) else 0
@table(3,NR(),NP)
def Y2(w: Nat, a: Nat, t: Nat) -> Real: return sum(jac(dg(w,ti(t)),td(t),td(t)+q)*Y1(w,a,t+q) for q in range(dx(w,a)-td(t)))
@table(3,NP,NR())
def Y3(w: Nat, t: Nat, a: Nat) -> Real: return sum(leg(dg(w,ti(t)),dg(w,ti(t)+q))*Y2(w,a,at(td(t),ti(t)+q)) for q in range(td(t)//2+1-ti(t))) if td(t) < dx(w,a) else 0
@table(3,ND)
def ax(w: Nat, d: Nat) -> Nat: return sum(1 if d < dx(w,a) else 0 for a in range(NR()))
def Y4(w: Nat, j: Nat, k: Nat, d: Nat, i: Nat) -> Real:
    t = at(d,i)
    b = 2*k-1
    return sum(RP(min(w,1),b+q,j,k)*Y3(w,t,b+q) for q in range(ax(w,d)-b))
@table(3,2,NG())
def gc(w: Nat, c: Nat, k: Nat) -> Real: return sum(num(4000+(w*2+c)*NG()+n)*choose(n+1,k+1) for n in range(NG()))*(-2.5)**k/factorial(k)/two(SH())
def val(w: Nat) -> Real: return fix(w)
# The three pair functions.
def nu(w: Nat) -> Real: return 1 if w == 0 else 1/2
def al(w: Nat) -> Real: return 15/16 if w == 0 else 9/16
def jv(w: Nat) -> Real: return 5/8 if w == 0 else 169/729 if w == 1 else 137/729
def sg(w: Nat) -> Real: return (-1)**(w//2)
def en(w: Nat) -> Real: return -(1+nu(w)**2)/2
@table(3,2*NK()+20)
def hn(p: Nat, k: Nat) -> Real: return sum(1/(real(i)+1)**p for i in range(k))
def rmo(j: Nat, k: Nat, c: Real) -> Real: return factorial(k)/c**(k+1)*((hn(1,k)-log(c))**j+(pi**2/6-hn(2,k) if j == 2 else 0))
def prim(j: Nat, k: Nat, i: Nat, z: Real) -> Real: return factorial(k)*((log(z) if j == 0 else hn(1,k)*log(z)-log(z)**2/2) if i == k else z**i/z**k/(real(i)-k)*(1 if j == 0 else hn(1,k)-log(z)+1/(real(i)-k)))
def tmo(A: Real, b: Real, j: Nat, k: Nat, n: Nat) -> Real: return rmo(j,k,A)/(real(n)+1) if b == 0 else sum(choose(n,i)*(-A)**(n-i)/b**(n+1)*(prim(j,k,i,A+b)-prim(j,k,i,A)) for i in range(n+1))
def mom(A: Real, b: Real, j: Nat, k: Nat, m: Nat, n: Nat) -> Real: return 4*pi**2/(real(m)+1)*(tmo(A,b,j,k+4,n)-tmo(A,b,j,k+4,n+m+1)+(-1)**n*(tmo(A,-b,j,k+4,n)-tmo(A,-b,j,k+4,n+m+1)))
def sA(w: Nat) -> Real: return (1+nu(w))/2
def sb(w: Nat, z: Nat) -> Real: return (-1)**z*(nu(w)-1)/2
def sk(q: Nat, h: Nat) -> Nat: return q+min(h%3,1)
def sn(h: Nat) -> Nat: return 2*(h//3)+h%3//2
def sc(w: Nat, q: Nat, z: Nat, h: Nat) -> Real: return (-jv(w))**q*sg(w)**z*(-1)**(h//3)*(1 if h%3 == 0 else sb(w,0) if h%3 == 1 else sb(w,z))/4
def self(w: Nat, e: Nat) -> Real: return sum(sc(w,q,z,h)*sum(sc(w,Q,Z,H)*mom(sA(w)+sA(w),sb(w,z)+sb(w,Z),0,e+sk(q,h)+sk(Q,H),q+Q,sn(h)+sn(H)) for Q in range(2) for Z in range(2) for H in range(6)) for q in range(2) for z in range(2) for h in range(6))
# These plain definitions name the inner tables of err for the proof.
def X0(w: Nat, j: Nat, k: Nat, d: Nat, i: Nat) -> Real: return Y4(w,j,k,d,i) if dg(w,i) <= d and d+4 < ND and k+3 < NK() and d < dl(w,k) else 0
def X1(w: Nat, j: Nat, k: Nat, d: Nat, i: Nat) -> Real: return (real(k)+j+1)*X0(w,j,k,d,i)+(0 if k == 0 else (1-real(j))*X0(w,1,k-1,d,i)-al(w)*X0(w,j,k-1,d,i))
def X2(w: Nat, j: Nat, k: Nat, d: Nat, i: Nat) -> Real: return (real(k)+j+1)*X1(w,j,k,d,i)+(0 if k == 0 else (1-real(j))*X1(w,1,k-1,d,i)-al(w)*X1(w,j,k-1,d,i))+en(w)*(0 if k < 2 else X0(w,j,k-2,d,i))
def X3(w: Nat, j: Nat, k: Nat, d: Nat, i: Nat) -> Real: return 0 if k == 0 else X0(w,j,k-1,d,i)
def T1(w: Nat, j: Nat, k: Nat, d: Nat, i: Nat) -> Real: return (real(dg(w,i))*(real(dg(w,i))-3)-real(d)*(real(d)+3))*X0(w,j,k,d,i)+(3-2*real(dg(w,i)))*X1(w,j,k,d,i)+X2(w,j,k,d,i)+4*X3(w,j,k,d,i)
def T2(w: Nat, j: Nat, k: Nat, d: Nat, i: Nat) -> Real: return (2*real(d)+1)*X1(w,j,k,d,i)-real(d)*(real(d)+1)*X0(w,j,k,d,i)-X2(w,j,k,d,i)
def T3(w: Nat, j: Nat, k: Nat, d: Nat, i: Nat) -> Real: return real(dg(w,i))*(real(dg(w,i))-1)*X0(w,j,k,d,i)
def T4(w: Nat, j: Nat, k: Nat, d: Nat, i: Nat) -> Real: return (real(d)-real(dg(w,i)))*(real(d)+real(dg(w,i))+1)*X0(w,j,k,d,i)
def T5(w: Nat, j: Nat, k: Nat, d: Nat, i: Nat) -> Real: return (real(d)-real(dg(w,i)))*((real(d)+real(dg(w,i))-1)*X0(w,j,k,d,i)-2*X1(w,j,k,d,i))
def XN(w: Nat, j: Nat, k: Nat, d: Nat, i: Nat) -> Real: return -((0 if d < 1 else T1(w,j,k,d-1,i))+(0 if d < 3 or i < 1 else T2(w,j,k,d-3,i-1))+T3(w,j,k,d+1,i+1)+T4(w,j,k,d+1,i)+(0 if d < 1 or i < 1 else T5(w,j,k,d-1,i-1)))/4
def G1(w: Nat, j: Nat, k: Nat, i: Nat, d: Nat) -> Real: return sum(XN(w,j,k,d,I)/(dg(w,i)+dg(w,I)+1) for I in range(d//2+1)) if d < dl(w,k) else 0
def G2(w: Nat, j: Nat, k: Nat, d: Nat, i: Nat) -> Real: return sum(G1(w,j,k,i,D)/(d+D+2) for D in range(dl(w,k))) if 2*i <= d else 0
def QQ(w: Nat, j: Nat, k: Nat, J: Nat, K: Nat) -> Real: return sum(XN(w,j,k,d,i)*G2(w,J,K,d,i) for d in range(dl(w,k)) for i in range(d//2+1)) if K <= k else 0
def PP(w: Nat, j: Nat, k: Nat, J: Nat, K: Nat) -> Real: return sum(X0(w,j,k,d,i)*G2(w,J,K,d,i) for d in range(dl(w,k)) for i in range(d//2+1))
def RR(w: Nat, j: Nat, k: Nat) -> Real: return rmo(j,k,al(w)+al(w))
def BN(w: Nat, z: Nat, n: Nat, i: Nat) -> Real: return choose(n,i)*(-(al(w)+sA(w)))**(n-i)/sb(w,z)**(n+1) if sb(w,z) != 0 else 0
def PR(w: Nat, z: Nat, j: Nat, k: Nat, i: Nat) -> Real: return prim(j,k,i,al(w)+sA(w)+sb(w,z))-prim(j,k,i,al(w)+sA(w))
def TM(w: Nat, z: Nat, j: Nat, k: Nat, n: Nat) -> Real: return rmo(j,k,al(w)+sA(w))/(real(n)+1) if sb(w,z) == 0 else sum(BN(w,z,n,i)*PR(w,z,j,k,i) for i in range(n+1))
def SU(w: Nat, q: Nat, j: Nat, k: Nat, n: Nat) -> Real: return sum(sc(w,q,z,h)*(TM(w,z,j,k+sk(q,h)+4,n+sn(h))+sg(w)*(-1)**sn(h)*TM(w,1-z,j,k+sk(q,h)+4,n+sn(h))) for z in range(2) for h in range(6))
def ZZ(w: Nat, j: Nat, k: Nat, d: Nat, i: Nat) -> Real: return sum((SU(w,q,j,k,dg(w,i))-SU(w,q,j,k,d+q+1))/(d-dg(w,i)+q+1) for q in range(2))
def NN(w: Nat, e: Nat) -> Real: return 8*pi**2*(sum(RR(w,j+J,e+(k+j)+(K+J)+4)*(QQ(w,j,k,J,K) if K <= k else QQ(w,J,K,j,k)) for j in range(2) for k in range(NK()) for J in range(2) for K in range(NK()))+sum(XN(w,j,k,d,i)*ZZ(w,j,e+(k+j),d,i) for j in range(2) for k in range(NK()) for d in range(dl(w,k)) for i in range(d//2+1)))+self(w,e)
def VV(w: Nat, e: Nat) -> Real: return 8*pi**2*(sum(RR(w,j+J,e+(k+j)+(K+J)+4)*PP(w,j,k,J,K) for j in range(2) for k in range(NK()) for J in range(2) for K in range(NK()))+sum(X0(w,j,k,d,i)*ZZ(w,j,e+(k+j),d,i) for j in range(2) for k in range(NK()) for d in range(dl(w,k)) for i in range(d//2+1)))
def OK(w: Nat, e: Nat) -> Real: return sum(abs(XN(w,j,k,d,i)) if d < dg(w,i) or dl(w,k) <= d else 0 for j in range(2) for k in range(NK()) for d in range(ND) for i in range(NI()))
def ER(w: Nat, e: Nat) -> Real: return abs(show(VV(w,1)-val(w)))/36+(42 if w == 0 else 21/2 if w == 2 else 21/4)*show(NN(w,0))+show(NN(w,1)) if OK(w,0) == 0 else 1
def err(w: Nat) -> Real:
    @table(2,NK(),ND+1,NI()+1)
    def iX0(j: Nat, k: Nat, d: Nat, i: Nat) -> Real: return Y4(w,j,k,d,i) if dg(w,i) <= d and d+4 < ND and k+3 < NK() and d < dl(w,k) else 0
    @table(2,NK(),ND,NI())
    def iX1(j: Nat, k: Nat, d: Nat, i: Nat) -> Real: return (real(k)+j+1)*iX0(j,k,d,i)+(0 if k == 0 else (1-real(j))*iX0(1,k-1,d,i)-al(w)*iX0(j,k-1,d,i))
    def iX2(j: Nat, k: Nat, d: Nat, i: Nat) -> Real: return (real(k)+j+1)*iX1(j,k,d,i)+(0 if k == 0 else (1-real(j))*iX1(1,k-1,d,i)-al(w)*iX1(j,k-1,d,i))+en(w)*(0 if k < 2 else iX0(j,k-2,d,i))
    def iX3(j: Nat, k: Nat, d: Nat, i: Nat) -> Real: return 0 if k == 0 else iX0(j,k-1,d,i)
    def iT1(j: Nat, k: Nat, d: Nat, i: Nat) -> Real: return (real(dg(w,i))*(real(dg(w,i))-3)-real(d)*(real(d)+3))*iX0(j,k,d,i)+(3-2*real(dg(w,i)))*iX1(j,k,d,i)+iX2(j,k,d,i)+4*iX3(j,k,d,i)
    def iT2(j: Nat, k: Nat, d: Nat, i: Nat) -> Real: return (2*real(d)+1)*iX1(j,k,d,i)-real(d)*(real(d)+1)*iX0(j,k,d,i)-iX2(j,k,d,i)
    def iT3(j: Nat, k: Nat, d: Nat, i: Nat) -> Real: return real(dg(w,i))*(real(dg(w,i))-1)*iX0(j,k,d,i)
    def iT4(j: Nat, k: Nat, d: Nat, i: Nat) -> Real: return (real(d)-real(dg(w,i)))*(real(d)+real(dg(w,i))+1)*iX0(j,k,d,i)
    def iT5(j: Nat, k: Nat, d: Nat, i: Nat) -> Real: return (real(d)-real(dg(w,i)))*((real(d)+real(dg(w,i))-1)*iX0(j,k,d,i)-2*iX1(j,k,d,i))
    @table(2,NK(),ND,NI())
    def iXN(j: Nat, k: Nat, d: Nat, i: Nat) -> Real: return -((0 if d < 1 else iT1(j,k,d-1,i))+(0 if d < 3 or i < 1 else iT2(j,k,d-3,i-1))+iT3(j,k,d+1,i+1)+iT4(j,k,d+1,i)+(0 if d < 1 or i < 1 else iT5(j,k,d-1,i-1)))/4
    @table(2,NK(),NI(),ND)
    def iG1(j: Nat, k: Nat, i: Nat, d: Nat) -> Real: return sum(iXN(j,k,d,I)/(dg(w,i)+dg(w,I)+1) for I in range(d//2+1)) if d < dl(w,k) else 0
    @table(2,NK(),ND,NI())
    def iG2(j: Nat, k: Nat, d: Nat, i: Nat) -> Real: return sum(iG1(j,k,i,D)/(d+D+2) for D in range(dl(w,k))) if 2*i <= d else 0
    @table(2,NK(),2,NK())
    def iQQ(j: Nat, k: Nat, J: Nat, K: Nat) -> Real: return sum(iXN(j,k,d,i)*iG2(J,K,d,i) for d in range(dl(w,k)) for i in range(d//2+1)) if K <= k else 0
    @table(2,NK(),2,NK())
    def iPP(j: Nat, k: Nat, J: Nat, K: Nat) -> Real: return sum(iX0(j,k,d,i)*iG2(J,K,d,i) for d in range(dl(w,k)) for i in range(d//2+1))
    @table(3,2*NK()+9)
    def iRR(j: Nat, k: Nat) -> Real: return rmo(j,k,al(w)+al(w))
    @table(2,ND+9,ND+9)
    def iBN(z: Nat, n: Nat, i: Nat) -> Real: return choose(n,i)*(-(al(w)+sA(w)))**(n-i)/sb(w,z)**(n+1) if sb(w,z) != 0 else 0
    @table(2,2,NK()+9,ND+9)
    def iPR(z: Nat, j: Nat, k: Nat, i: Nat) -> Real: return prim(j,k,i,al(w)+sA(w)+sb(w,z))-prim(j,k,i,al(w)+sA(w))
    @table(2,2,NK()+9,ND+9)
    def iTM(z: Nat, j: Nat, k: Nat, n: Nat) -> Real: return rmo(j,k,al(w)+sA(w))/(real(n)+1) if sb(w,z) == 0 else sum(iBN(z,n,i)*iPR(z,j,k,i) for i in range(n+1))
    @table(2,2,NK()+2,ND+4)
    def iSU(q: Nat, j: Nat, k: Nat, n: Nat) -> Real: return sum(sc(w,q,z,h)*(iTM(z,j,k+sk(q,h)+4,n+sn(h))+sg(w)*(-1)**sn(h)*iTM(1-z,j,k+sk(q,h)+4,n+sn(h))) for z in range(2) for h in range(6))
    def iZZ(j: Nat, k: Nat, d: Nat, i: Nat) -> Real: return sum((iSU(q,j,k,dg(w,i))-iSU(q,j,k,d+q+1))/(d-dg(w,i)+q+1) for q in range(2))
    def iNN(e: Nat) -> Real: return 8*pi**2*(sum(iRR(j+J,e+(k+j)+(K+J)+4)*(iQQ(j,k,J,K) if K <= k else iQQ(J,K,j,k)) for j in range(2) for k in range(NK()) for J in range(2) for K in range(NK()))+sum(iXN(j,k,d,i)*iZZ(j,e+(k+j),d,i) for j in range(2) for k in range(NK()) for d in range(dl(w,k)) for i in range(d//2+1)))+self(w,e)
    def iVV(e: Nat) -> Real: return 8*pi**2*(sum(iRR(j+J,e+(k+j)+(K+J)+4)*iPP(j,k,J,K) for j in range(2) for k in range(NK()) for J in range(2) for K in range(NK()))+sum(iX0(j,k,d,i)*iZZ(j,e+(k+j),d,i) for j in range(2) for k in range(NK()) for d in range(dl(w,k)) for i in range(d//2+1)))
    def iOK(e: Nat) -> Real: return sum(abs(iXN(j,k,d,i)) if d < dg(w,i) or dl(w,k) <= d else 0 for j in range(2) for k in range(NK()) for d in range(ND) for i in range(NI()))
    def iER(e: Nat) -> Real: return abs(show(iVV(1)-val(w)))/36+(42 if w == 0 else 21/2 if w == 2 else 21/4)*show(iNN(0))+show(iNN(1)) if iOK(0) == 0 else 1
    return iER(0)
# One-electron terms.
def dn(a: Real, b: Real, l: Nat) -> Real: return 1 if l == 1 else a+b-2 if l == 2 else (a-1)*(b-1) if l == 3 else 0
def hc(a: Real, b: Real, l: Nat) -> Real: return sum(dn(a,b,l+q)*choose(l+q,q)*factorial(q+1)/(a+b)**(q+2) for q in range(4))
def hs(J: Real, a: Real, b: Real, l: Nat) -> Real: return -hc(a,b,l) if l < 4 else hc(a,b,0)*(-J)**(l-4)
def ka(w: Nat, c: Nat) -> Real: return 1+nu(w)**2-nu(c)**2
def sz(y: Nat) -> Nat: return 4 if y == 1 else NG()
def sl(y: Nat) -> Nat: return 1 if y == 0 else 6 if y == 1 else 3
def pw(y: Nat, k: Nat, l: Nat) -> Nat: return k if y == 0 else k%2+l%4 if y == 1 else k+l-1
def rt(y: Nat, w: Nat, c: Nat, k: Nat, l: Nat) -> Real: return nu(w*(1-k//2))+(nu(w*(k//2))+nu(c) if l < 4 else 0) if y == 1 else 5/4
def cf(y: Nat, w: Nat, c: Nat, k: Nat, l: Nat) -> Real: return gc(w,c,k) if y == 0 else 4*pi*sg(w)**(k//2)*(nu(w*(1-k//2))-1)**(k%2)*hs(jv(w),nu(w*(k//2)),nu(c),l) if y == 1 else gc(w,c,k)*(-real(k)*(real(k)+1)/2 if l == 0 else 5/4*(real(k)+1)-1 if l == 1 else (ka(w,c)-25/16)/2)
@table(2*NG()+9)
def fa(k: Nat) -> Real: return factorial(k)
def one(y: Nat, w: Nat, c: Nat, n: Nat, b: Real) -> Real: return 4*pi*sum(cf(y,w,c,k,l)*(fa(n+pw(y,k,l)+1)/(b+rt(y,w,c,k,l))**(n+pw(y,k,l)+2)) for k in range(sz(y)) for l in range(sl(y)))
def ov(Y: Nat, W: Nat, C: Nat, y: Nat, w: Nat, c: Nat) -> Real: return sum(cf(Y,W,C,k,l)*one(y,w,c,pw(Y,k,l),rt(Y,W,C,k,l)) for k in range(sz(Y)) for l in range(sl(Y)))
def xx(W: Nat, C: Nat, w: Nat, c: Nat) -> Real: return 2*ov(0,W,C,1,w,c)+2*ov(0,w,c,1,W,C)+2*ov(0,W,C,2,w,c)
def rs(w: Nat, c: Nat) -> Real: return ov(1,w,c,1,w,c)+2*ov(2,w,c,1,w,c)+ov(2,w,c,2,w,c)
mid = (pi*(8*val(0)+val(1)+3*val(2))-xx(1,0,1,0)/2+3*xx(1,0,2,0)+3*xx(2,0,2,0)/2+xx(1,1,0,0)-3*xx(2,1,0,0)-xx(0,1,0,1)/2)/(32*pi**3)
@table(3)
def errs(w: Nat) -> Real: return show(err(w))
assert all(errs(w) < 1 for w in range(3))
tol = errs(0)+errs(1)+errs(2)+show(sum(rs(w,c) for w in range(3) for c in range(2)))
assert all(dl(w,k) <= ND for w in range(3) for k in range(NK()))
assert -0.408166165260947886454638…(185 characters) <= mid-tol+0*show(mid-(-0.408166165260947886454638…(185 characters)))
assert mid+tol < -0.408166165260947886454638…(185 characters)
```

The certificate's arrays, by value or by size: NK = 109; NI = 123; NG = 286; NR = 211; RK = 211; NT = 19306877; SH = 370; dl: 3 × 109; dx: 3 × 211; rk: 3 × 246 × 123; xp: 246 × 123; up: 3 × 211; lo: 19306877; hi: 19306877; word: 4746781.

The calls to `show` printed:

```text
[7.795188958573896608262907e-184 +/- 4.58e-209]
[5.233906459475638863377820e-183 +/- 1.15e-208]
[4.620008962958808768801617e-300 +/- 7.41e-327]
[2.206035901938342219226947e-181 +/- 3.55e-206]
[2.282174064534486431849744e-183 +/- 3.32e-208]
[4.828067938777149812736729e-183 +/- 3.42e-208]
[9.561009643653545193221848e-300 +/- 2.94e-325]
[2.762953074311452294871757e-182 +/- 3.38e-207]
[1.788585382650158337836032e-183 +/- 1.17e-208]
[4.518447203751462499143916e-183 +/- 3.31e-208]
[-4.312164481447629911187984e-300 +/- 4.92e-325]
[4.923228102204051457884715e-182 +/- 3.35e-207]
[1.193675493259163043755460e-192 +/- 2.82e-217]
[2.980583117253168895681440e-181 +/- 2.71e-206]
```

## Proof

Comments that start with `-->` or `/->` are Lean's own output: what is new in the first goal and its hypotheses before the next tactic, apart from very long entries. In them, … is a subterm that hasn't changed since that goal or hypothesis was last shown.

```lean
-- uses P
noncomputable section
open MeasureTheory Filter Topology Real Asymptotics
open scoped ContDiff
namespace Li
class Geo (E : Type) [NormedAddCommGroup E] [NormedSpace ℝ E] where
  ι : Type
  [fin : Fintype ι]
  l : ι → E →L[ℝ] Space
  sur : ∀ a, Function.Surjective (l a)
attribute [instance_reducible, instance] Geo.fin
variable {E F : Type} [NormedAddCommGroup E] [NormedSpace ℝ E] [NormedAddCommGroup F] [NormedSpace ℝ F]
def D (v : E) (f : E → ℝ) (x : E) : ℝ := fderiv ℝ f x v
lemma D_of {f : E → ℝ} {f' : E →L[ℝ] ℝ} {x : E} (h : HasFDerivAt f f' x) (v : E) : D v f x = f' v := by rw [D, h.fderiv]
lemma D_add {f g : E → ℝ} {x v : E} (h : DifferentiableAt ℝ f x) (k : DifferentiableAt ℝ g x) :
    D v (fun x => f x+g x) x = D v f x+D v g x := D_of (h.hasFDerivAt.add k.hasFDerivAt) v
lemma D_mul {f g : E → ℝ} {x v : E} (h : DifferentiableAt ℝ f x) (k : DifferentiableAt ℝ g x) :
    D v (fun x => f x*g x) x = f x*D v g x+g x*D v f x := D_of (h.hasFDerivAt.mul k.hasFDerivAt) v
lemma D_comp {f : E → ℝ} {g : ℝ → ℝ} {c : ℝ} {x v : E} (h : DifferentiableAt ℝ f x) (k : HasDerivAt g c (f x)) :
    D v (fun x => g (f x)) x = c*D v f x := D_of (k.comp_hasFDerivAt x h.hasFDerivAt) v
lemma D_pull {f : F → ℝ} (A : E →L[ℝ] F) {x v : E} (h : DifferentiableAt ℝ f (A x)) :
    D v (fun x => f (A x)) x = D (A v) f (A x) := D_of (h.hasFDerivAt.comp x A.hasFDerivAt) v
@[simp] lemma D_const (c : ℝ) (v x : E) : D v (fun _ => c) x = 0 := by simp [D]
def Test (f : E → ℝ) := ContDiff ℝ ∞ f ∧ HasCompactSupport f
lemma Test.d {f : E → ℝ} (h : Test f) (v : E) : Test (D v f) :=
  ⟨(h.1.fderiv_right (by simp)).clm_apply contDiff_const, h.2.fderiv_apply ℝ v⟩
lemma Test.df {f : E → ℝ} (h : Test f) (x : E) : DifferentiableAt ℝ f x := h.1.differentiable (by simp) x
variable [Geo E] [Geo F]
def U (x : E) : Prop := ∀ a, Geo.l a x ≠ 0
lemma U.ev {x : E} (h : U x) : ∀ᶠ y in 𝓝 x, U y :=
  eventually_all.2 fun a => (Geo.l a).continuous.continuousAt.eventually_ne (h a)
lemma U.pos {x : E} (h : U x) (a) : 0 < ‖Geo.l a x‖ := norm_pos_iff.2 (h a)
def ww (x : E) : ℝ := 1+∑ a, ‖Geo.l a x‖⁻¹
lemma ww1 (x : E) : 1 ≤ ww x := by unfold ww; simp; /-> ⊢ 0 ≤ ∑ a, ‖(Geo.l a) x‖⁻¹ -/ positivity
lemma ww0 (x : E) : 0 < ww x := by linarith [ww1 x]
lemma wwl (x : E) (a) : ‖Geo.l a x‖⁻¹ ≤ ww x :=
  le_add_of_nonneg_of_le zero_le_one (Finset.single_le_sum (f := fun a => ‖Geo.l a x‖⁻¹) (by simp) (by simp))
def Bd (n : ℕ) (R f : E → ℝ) := ∃ (p : ℕ) (C : NNReal), ∀ x, U x → |f x| ≤ C*ww x^n*(1+‖x‖)^p*exp (-R x)
def Sm (f : E → ℝ) := ∀ x, U x → ContDiffAt ℝ ∞ f x
def Cl : ℕ → ℕ → (E → ℝ) → (E → ℝ) → Prop
 | 0, n, R, f => Sm f ∧ Bd n R f
 | k+1, n, R, f => (Sm f ∧ Bd n R f) ∧ ∀ v, Cl k (n+1) R (D v f)
def T (n : ℕ) (R f : E → ℝ) := ∀ k, Cl k n R f
variable {k n m : ℕ} {R S f g : E → ℝ} {x : E}
lemma Sm.df (h : Sm f) (u : U x) : DifferentiableAt ℝ f x := (h x u).differentiableAt (by simp)
lemma Cl.z (h : Cl k n R f) : Sm f ∧ Bd n R f := by cases k; exact h; /-> h : Cl (n✝ + 1) n R f -/ exact h.1
lemma Cl.dn (h : Cl (k+1) n R f) : Cl k n R f := by
  induction k generalizing n f with
  --> h : Cl (0 + 1) n R f  ⊢ Cl 0 n R f
  | zero => exact h.1
  --> ih : ∀ {n : ℕ} {f : E → ℝ}, Cl (k + 1) n R f → Cl k n R f;  h : Cl (k + 1 + 1) n R f
  --> ⊢ Cl (k + 1) n R f
  | succ k ih => exact ⟨h.1, fun v => ih (h.2 v)⟩
lemma Bd.mono (h : Bd n R f) (a : n ≤ m) (b : ∀ x, S x ≤ R x) (c : ∀ x, U x → |g x| ≤ |f x|) : Bd m S g := by
  obtain ⟨p,C,h⟩ := h
  --> p : ℕ;  C : NNReal;  h : ∀ (x : E), U x → |f x| ≤ ↑C * ww x ^ n * (1 + ‖x‖) ^ p * rexp (-R x)
  refine ⟨p,C,fun x u => ((c x u).trans (h x u)).trans ?_⟩
  --> x : E;  u : U x
  --> ⊢ ↑C * ww x ^ n * (1 + ‖x‖) ^ p * rexp (-R x) ≤ ↑C * ww x ^ m * (1 + ‖x‖) ^ p * rexp (-S x)
  have := ww1 x; have := b x; /-> this✝ : 1 ≤ ww x;  this : S x ≤ R x -/ gcongr
lemma Cl.mono (h : Cl k n R f) (a : n ≤ m) (b : ∀ x, S x ≤ R x) (c : ∀ x, U x → g x = f x) : Cl k m S g := by
  induction k generalizing n m f g
  --> h : Cl 0 n R f  ⊢ Cl 0 m S g
  all_goals have z : Sm g ∧ Bd m S g := ⟨fun x u => (h.z.1 x u).congr_of_eventuallyEq (u.ev.mono c), h.z.2.mono a b fun x u => by rw [c x u]⟩
  --> z : Sm g ∧ Bd m S g
  · exact z
  --> a✝ : ∀ {n m : ℕ} {f g : E → ℝ}, Cl n✝ n R f → n ≤ m → (∀ (x : E), U x → g x = f x) → Cl n✝ m S g
  --> h : Cl (n✝ + 1) n R f;  z : Sm g ∧ Bd m S g  ⊢ Cl (n✝ + 1) m S g
  · rename_i k ih
    --> ih : ∀ {n m : ℕ} {f g : E → ℝ}, Cl k n R f → n ≤ m → (∀ (x : E), U x → g x = f x) → Cl k m S g
    --> h : Cl (k + 1) n R f  ⊢ Cl (k + 1) m S g
    exact ⟨z, fun v => ih (h.2 v) (by omega) fun x u => by unfold D; /-> v x : E;  u : U x  ⊢ (fderiv ℝ g x) v = (fderiv ℝ f x) v -/ rw [EventuallyEq.fderiv_eq (u.ev.mono c)]⟩
lemma Cl.cg (h : Cl k n R f) (c : ∀ x, U x → g x = f x) : Cl k n R g := h.mono le_rfl (fun _ => le_rfl) c
lemma Bd.add (h : Bd n R f) (j : Bd n R g) : Bd n R fun x => f x+g x := by
  obtain ⟨p,C,h⟩ := h; obtain ⟨q,B,j⟩ := j
  --> p : ℕ;  C : NNReal;  h : ∀ (x : E), U x → |f x| ≤ ↑C * ww x ^ n * (1 + ‖x‖) ^ p * rexp (-R x);  q : ℕ
  --> B : NNReal;  j : ∀ (x : E), U x → |g x| ≤ ↑B * ww x ^ n * (1 + ‖x‖) ^ q * rexp (-R x)
  refine ⟨p+q,C+B,fun x u => ((abs_add_le _ _).trans (add_le_add (h x u) (j x u))).trans ?_⟩
  --> x : E;  u : U x
  --> ⊢ ↑C * ww x ^ n * (1 + ‖x‖) ^ p * rexp (-R x) + ↑B * ww x ^ n * (1 + ‖x‖) ^ q * rexp (-R x) ≤ ↑(C + B) * ww x ^ n * (1 + ‖x‖) ^ (p + q) * rexp (-R x)
  have := ww0 x; push_cast; simp only [add_mul]; /-> this : 0 < ww x  ⊢ … ≤ ↑C * ww x ^ n * (1 + ‖x‖) ^ (p + q) * rexp (-R x) + ↑B * ww x ^ n * (1 + ‖x‖) ^ (p + q) * rexp (-R x) -/ gcongr <;> simp
lemma Bd.mul (h : Bd n R f) (j : Bd m S g) : Bd (n+m) (R+S) fun x => f x*g x := by
  obtain ⟨p,C,h⟩ := h; obtain ⟨q,B,j⟩ := j
  --> p : ℕ;  C : NNReal;  h : ∀ (x : E), U x → |f x| ≤ ↑C * ww x ^ n * (1 + ‖x‖) ^ p * rexp (-R x);  q : ℕ
  --> B : NNReal;  j : ∀ (x : E), U x → |g x| ≤ ↑B * ww x ^ m * (1 + ‖x‖) ^ q * rexp (-S x)
  refine ⟨p+q,C*B,fun x u => ?_⟩
  --> x : E;  u : U x
  --> ⊢ |(fun x => f x * g x) x| ≤ ↑(C * B) * ww x ^ (n + m) * (1 + ‖x‖) ^ (p + q) * rexp (-(R + S) x)
  have := ww0 x
  --> this : 0 < ww x
  rw [abs_mul]; refine (mul_le_mul (h x u) (j x u) (by positivity) (by positivity)).trans_eq ?_
  --> ⊢ ↑C * ww x ^ n * (1 + ‖x‖) ^ p * rexp (-R x) * (↑B * ww x ^ m * (1 + ‖x‖) ^ q * rexp (-S x)) = …
  simp [exp_add, pow_add]; /-> ⊢ … = ↑C * ↑B * (ww x ^ n * ww x ^ m) * ((1 + ‖x‖) ^ p * (1 + ‖x‖) ^ q) * (rexp (-S x) * rexp (-R x)) -/ ring
lemma Cl.add (h : Cl k n R f) (j : Cl k n R g) : Cl k n R fun x => f x+g x := by
  induction k generalizing n f g with
  --> h : Cl 0 n R f;  j : Cl 0 n R g  ⊢ Cl 0 n R fun x => f x + g x
  | zero => exact ⟨fun x u => (h.1 x u).add (j.1 x u), h.2.add j.2⟩
  --> ih : ∀ {n : ℕ} {f g : E → ℝ}, Cl k n R f → Cl k n R g → Cl k n R fun x => f x + g x
  --> h : Cl (k + 1) n R f;  j : Cl (k + 1) n R g  ⊢ Cl (k + 1) n R fun x => f x + g x
  | succ k ih => exact ⟨(ih h.dn j.dn).z, fun v => (ih (h.2 v) (j.2 v)).cg fun x u => D_add (h.z.1.df u) (j.z.1.df u)⟩
lemma Cl.mul (h : Cl k n R f) (j : Cl k m S g) : Cl k (n+m) (R+S) fun x => f x*g x := by
  induction k generalizing n m f g with
  --> h : Cl 0 n R f;  j : Cl 0 m S g  ⊢ Cl 0 (n + m) (R + S) fun x => f x * g x
  | zero => exact ⟨fun x u => (h.1 x u).mul (j.1 x u), h.2.mul j.2⟩
  --> ih : ∀ {n m : ℕ} {f g : E → ℝ}, Cl k n R f → Cl k m S g → Cl k (n + m) (R + S) fun x => f x * g x
  --> h : Cl (k + 1) n R f;  j : Cl (k + 1) m S g  ⊢ Cl (k + 1) (n + m) (R + S) fun x => f x * g x
  | succ k ih => exact ⟨(ih h.dn j.dn).z, fun v => ((ih h.dn (j.2 v)).add ((ih (h.2 v) j.dn).mono (by omega) (fun _ => le_rfl) fun x _ => mul_comm _ _)).cg fun x u => D_mul (h.z.1.df u) (j.z.1.df u)⟩
lemma Cl.ml (h : Cl k n R f) (j : Cl k m 0 g) : Cl k (n+m) R fun x => f x*g x := by simpa using h.mul j
lemma Bd.ofC (C : ℝ) (h : ∀ x, U x → |f x| ≤ C*exp (-R x)) : Bd 0 R f :=
  ⟨0,C.toNNReal,fun x u => (h x u).trans (by simp; gcongr; /-> ⊢ C ≤ max C 0 -/ simp)⟩
lemma Test.t (h : Test f) (c : Continuous R) : T n R f := by
  intro k
  --> k : ℕ  ⊢ Cl k n R f
  have z {n} {f : E → ℝ} (h : Test f) : Sm f ∧ Bd n R f := by
    obtain ⟨C,H⟩ := (h.1.continuous.mul c.rexp).bounded_above_of_compact_support h.2.mul_right
    --> C : ℝ;  H : ∀ (x : E), ‖(f * fun y => rexp (R y)) x‖ ≤ C
    refine ⟨fun x _ => h.1.contDiffAt, (Bd.ofC (R := R) (f := f) C fun x _ => ?_).mono (by simp) (by simp) (by simp)⟩
    --> x : E;  x✝ : U x  ⊢ |f x| ≤ C * rexp (-R x)
    rw [exp_neg, le_mul_inv_iff₀ (exp_pos _)]; /-> ⊢ |f x| * rexp (R x) ≤ C -/ simpa using H x
  induction k generalizing n f with
  --> ⊢ Cl 0 n R f
  | zero => exact z h
  --> ih : ∀ {n : ℕ} {f : E → ℝ}, Test f → Cl k n R f  ⊢ Cl (k + 1) n R f
  | succ k ih => exact ⟨z h, fun v => ih (h.d v)⟩
namespace T
lemma sm (h : T n R f) : Sm f := (h 0).1
lemma bd (h : T n R f) : Bd n R f := (h 0).2
lemma df (h : T n R f) (u : U x) : DifferentiableAt ℝ f x := h.sm.df u
lemma d (h : T n R f) (v : E) : T (n+1) R (D v f) := fun k => (h (k+1)).2 v
lemma cg (h : T n R f) (c : ∀ x, U x → g x = f x) : T n R g := fun k => (h k).cg c
lemma up (h : T n R f) (a : n ≤ m := by omega) : T m R f := fun k => (h k).mono a (by simp) (by simp)
lemma rt (h : T n R f) (a : ∀ x, S x ≤ R x) : T n S f := fun k => (h k).mono le_rfl a (by simp)
lemma add (h : T n R f) (j : T n R g) : T n R fun x => f x+g x := fun k => (h k).add (j k)
lemma mul (h : T n R f) (j : T m S g) : T (n+m) (R+S) fun x => f x*g x := fun k => (h k).mul (j k)
lemma ml (h : T n R f) (j : T m 0 g) : T (n+m) R fun x => f x*g x := fun k => (h k).ml (j k)
lemma lm (h : T n 0 f) (j : T m R g) : T (n+m) R fun x => f x*g x := by simpa using h.mul j
lemma ind (s : Sm f) (b : Bd n R f) (h : ∀ k v, Cl k n R f → Cl k (n+1) R (D v f)) : T n R f := by
  intro k; induction k with
  --> ⊢ Cl 0 n R f
  | zero => exact ⟨s,b⟩
  --> k : ℕ;  ih : Cl k n R f  ⊢ Cl (k + 1) n R f
  | succ k ih => exact ⟨⟨s,b⟩, fun v => h k v ih⟩
lemma zero : T n R fun _ => 0 := ind (fun _ _ => contDiffAt_const) ⟨0,0,by simp⟩ fun k v h => h.mono (by simp) (by simp) (by simp)
lemma const (c : ℝ) : T 0 (0 : E → ℝ) fun _ => c :=
  ind (fun _ _ => contDiffAt_const) (.ofC |c| (by simp)) fun k v _ => (zero k).cg (by simp)
lemma cm (h : T n R f) (c : ℝ) : T n R fun x => c*f x := ((const c).lm h).up
lemma sub (h : T n R f) (j : T n R g) : T n R fun x => f x-g x := (h.add (j.cm (-1))).cg fun _ _ => by ring
lemma sum {ι} (s : Finset ι) {f : ι → E → ℝ} (h : ∀ i, T n R (f i)) : T n R fun x => ∑ i ∈ s, f i x := by
  classical
  induction s using Finset.induction with
  --> ⊢ T n R fun x => ∑ i ∈ ∅, f i x
  | empty => exact zero
  --> a : ι;  ha : a ∉ s;  ih : T n R fun x => ∑ i ∈ s, f i x  ⊢ T n R fun x => ∑ i ∈ insert a s, f i x
  | insert a s ha ih => simpa [ha] using (h a).add ih
lemma pow (h : T 0 0 f) (n : ℕ) : T 0 0 fun x => f x^n := by
  induction n with
  --> ⊢ T 0 0 fun x => f x ^ 0
  | zero => simpa using const 1
  --> ih : T 0 0 fun x => f x ^ n  ⊢ T 0 0 fun x => f x ^ (n + 1)
  | succ n ih => exact ih.ml h
lemma exp (h : T 0 0 f) : T 0 f fun x => exp (-f x) :=
  ind (fun x u => (h.sm x u).neg.exp) (.ofC 1 (by simp)) fun k v i =>
    (i.ml ((h.d v).cm (-1) k)).cg fun x u => by rw [D_comp (h.df u) (hasDerivAt_neg _).exp]; /-> ⊢ rexp (-f x) * -1 * D v f x = rexp (-f x) * (-1 * D v f x) -/ ring
end T
def Mor (A : E →L[ℝ] F) := ∀ a, ∃ b, ∀ x, ‖Geo.l a (A x)‖ = ‖Geo.l b x‖
lemma Mor.u {A : E →L[ℝ] F} (h : Mor A) (u : U x) : U (A x) := fun a => by
  --> ⊢ (Geo.l a) (A x) ≠ 0
  obtain ⟨b,h⟩ := h a; rw [← norm_pos_iff, h]; /-> b : Geo.ι E;  h : ∀ (x : E), ‖(Geo.l a) (A x)‖ = ‖(Geo.l b) x‖  ⊢ 0 < ‖(Geo.l b) x‖ -/ exact u.pos b
lemma Mor.w {A : E →L[ℝ] F} (h : Mor A) : ∃ C : NNReal, ∀ x, ww (A x) ≤ C*ww x := by
  refine ⟨1+∑ a : Geo.ι F, 1, fun x => ?_⟩
  --> x : E  ⊢ ww (A x) ≤ ↑(1 + ∑ a, 1) * ww x
  push_cast; rw [add_mul, Finset.sum_mul, one_mul, ww]; gcongr with a
  --> ⊢ 1 ≤ ww x
  · exact ww1 x
  --> a : Geo.ι F;  a✝ : a ∈ Finset.univ  ⊢ ‖(Geo.l a) (A x)‖⁻¹ ≤ ww x
  · obtain ⟨b,h⟩ := h a; rw [h]; /-> b : Geo.ι E;  h : ∀ (x : E), ‖(Geo.l a) (A x)‖ = ‖(Geo.l b) x‖  ⊢ ‖(Geo.l b) x‖⁻¹ ≤ ww x -/ exact wwl x b
lemma T.pull {R f : F → ℝ} (h : T n R f) (A : E →L[ℝ] F) (a : Mor A) : T n (fun x => R (A x)) fun x => f (A x) := by
  intro k
  --> k : ℕ  ⊢ Cl k n (fun x => R (A x)) fun x => f (A x)
  have z {n} {f : F → ℝ} (h : T n R f) : Cl 0 n (fun x => R (A x)) fun x => f (A x) := by
    obtain ⟨p,C,H⟩ := h.bd; obtain ⟨B,b⟩ := a.w
    --> p : ℕ;  C : NNReal;  H : ∀ (x : F), U x → |f x| ≤ ↑C * ww x ^ n * (1 + ‖x‖) ^ p * rexp (-R x)
    --> B : NNReal;  b : ∀ (x : E), ww (A x) ≤ ↑B * ww x
    refine ⟨fun x u => (h.sm _ (a.u u)).comp x A.contDiff.contDiffAt, p, C*B^n*(1+‖A‖₊)^p, fun x u => (H _ (a.u u)).trans ?_⟩
    --> x : E;  u : U x
    --> ⊢ ↑C * ww (A x) ^ n * (1 + ‖A x‖) ^ p * rexp (-R (A x)) ≤ ↑(C * B ^ n * (1 + ‖A‖₊) ^ p) * ww x ^ n * (1 + ‖x‖) ^ p * rexp (-(fun x => R (A x)) x)
    have := ww0 x; have := ww0 (A x)
    --> this✝ : 0 < ww x;  this : 0 < ww (A x)
    calc _ ≤ C*(B*ww x)^n*((1+‖A‖)*(1+‖x‖))^p*rexp (-R (A x)) := by
          gcongr; exact b x; /-> ⊢ 1 + ‖A x‖ ≤ (1 + ‖A‖) * (1 + ‖x‖) -/ nlinarith [A.le_opNorm x, norm_nonneg x, norm_nonneg A]
      _ = _ := by simp [mul_pow]; /-> ⊢ ↑C * (↑B ^ n * ww x ^ n) * ((1 + ‖A‖) ^ p * (1 + ‖x‖) ^ p) = ↑C * ↑B ^ n * (1 + ‖A‖) ^ p * ww x ^ n * (1 + ‖x‖) ^ p -/ ring
  induction k generalizing n f with
  --> ⊢ Cl 0 n (fun x => R (A x)) fun x => f (A x)
  | zero => exact z h
  --> ih : ∀ {n : ℕ} {f : F → ℝ}, T n R f → Cl k n (fun x => R (A x)) fun x => f (A x)
  --> ⊢ Cl (k + 1) n (fun x => R (A x)) fun x => f (A x)
  | succ k ih => exact ⟨z h, fun v => (ih (h.d (A v))).cg fun x u => D_pull A (h.df (a.u u))⟩
lemma D_inv {v : E} (h : DifferentiableAt ℝ f x) (p : f x ≠ 0) : D v (fun x => (f x)⁻¹) x = -((f x)^2)⁻¹*D v f x := D_comp h (hasDerivAt_inv p)
lemma Cl.inv {v : E} (s : Sm f) (p : ∀ x, U x → 0 < f x) (i : Cl k 1 0 fun x => (f x)⁻¹) (d : Cl k 0 0 (D v f)) :
    Cl k 2 0 (D v fun x => (f x)⁻¹) :=
  (((i.ml i).ml d).ml (T.const (-1) k)).cg fun x u => by rw [D_inv (s.df u) (p x u).ne']; /-> ⊢ -(f x ^ 2)⁻¹ * D v f x = (f x)⁻¹ * (f x)⁻¹ * D v f x * -1 -/ ring
lemma Cl.div {v : E} (s : Sm f) (t : Sm g) (p : ∀ x, U x → 0 < f x) (i : Cl k 1 0 fun x => (f x)⁻¹) (d : Cl k 0 0 (D v f))
    (e : Cl k 0 0 (D v g)) (j : Cl k 0 0 fun x => g x/f x) : Cl k 1 0 (D v fun x => g x/f x) :=
  (i.ml (e.add ((j.ml d).ml (T.const (-1) k)))).cg fun x u => by
    --> ⊢ D v (fun x => g x / f x) x = (f x)⁻¹ * (D v g x + g x / f x * D v f x * -1)
    simp only [div_eq_mul_inv]; rw [D_mul (t.df u) ((s.df u).fun_inv (p x u).ne'), D_inv (s.df u) (p x u).ne']; /-> ⊢ g x * (-(f x ^ 2)⁻¹ * D v f x) + (f x)⁻¹ * D v g x = (f x)⁻¹ * (D v g x + g x * (f x)⁻¹ * D v f x * -1) -/ ring
lemma hasD_norm {x : Space} (h : x ≠ 0) : HasFDerivAt (fun x : Space => ‖x‖) (‖x‖⁻¹ • innerSL ℝ x) x := by
  have := (hasStrictFDerivAt_norm_sq x).hasFDerivAt.sqrt (by simpa)
  simp only [sqrt_sq (norm_nonneg _)] at this
  refine this.congr_fderiv ?_; ext v; simp; ring
lemma Bd.lin {G : Type} [NormedAddCommGroup G] [NormedSpace ℝ G] (A : E →L[ℝ] G) (h : ∀ x, |f x| = ‖A x‖) : Bd 0 0 f :=
  ⟨1,‖A‖₊,fun x _ => by simp [h]; /-> ⊢ ‖A x‖ ≤ ‖A‖ * (1 + ‖x‖) -/ nlinarith [A.le_opNorm x, norm_nonneg A]⟩
lemma T.lin (A : E →L[ℝ] ℝ) : T 0 0 A := .ind (fun _ _ => A.contDiff.contDiffAt) (.lin A (by simp)) fun k v _ =>
  ((T.const (A v)).up (m := 1)).cg (fun x _ => D_of A.hasFDerivAt v) k
structure Len (f : E → ℝ) : Prop where
  t : T 0 0 f
  d : ∀ v, T 0 0 (D v f)
  p : ∀ x, U x → 0 < f x
  b : Bd 1 0 fun x => (f x)⁻¹
lemma len (a : Geo.ι E) : Len fun x => ‖Geo.l a x‖ := by
  have s : Sm fun x => ‖Geo.l a x‖ := fun x u => (Geo.l a).contDiff.contDiffAt.norm ℝ (u a)
  have p (x : E) (u : U x) := u.pos a
  --> p : ∀ (x : E), U x → 0 < ‖(Geo.l a) x‖
  have b : Bd 1 0 fun x => ‖Geo.l a x‖⁻¹ := ⟨0,1,fun x _ => by simpa using wwl x a⟩
  let A (v : E) := (innerSL ℝ (Geo.l a v)).comp (Geo.l a)
  have d (v x : E) (u : U x) : D v (fun x => ‖Geo.l a x‖) x = A v x/‖Geo.l a x‖ :=
    (D_of ((hasD_norm (u a)).comp x (Geo.l a).hasFDerivAt) v).trans (by simp [A, real_inner_comm]; /-> v x : E;  u : U x  ⊢ ‖(Geo.l a) x‖⁻¹ * inner ℝ ((Geo.l a) v) ((Geo.l a) x) = inner ℝ ((Geo.l a) v) ((Geo.l a) x) / ‖(Geo.l a) x‖ -/ ring)
  have H k : Cl k 1 0 (fun x => ‖Geo.l a x‖⁻¹) ∧ ∀ v, Cl k 0 0 fun x => A v x/‖Geo.l a x‖ := by
    induction k with
    | zero =>
      --> ⊢ (Cl 0 1 0 fun x => ‖(Geo.l a) x‖⁻¹) ∧ ∀ (v : E), Cl 0 0 0 fun x => (A v) x / ‖(Geo.l a) x‖
      refine ⟨⟨fun x u => (s x u).inv (p x u).ne', b⟩, fun v => ⟨fun x u => (A v).contDiff.contDiffAt.div (s x u) (p x u).ne', .ofC ‖Geo.l a v‖ fun x u => ?_⟩⟩
      --> v x : E;  u : U x  ⊢ |(A v) x / ‖(Geo.l a) x‖| ≤ ‖(Geo.l a) v‖ * rexp (-0 x)
      simpa [abs_div, div_le_iff₀ (p x u), A] using abs_real_inner_le_norm _ _
    | succ k ih =>
      --> ih : (Cl k 1 0 fun x => ‖(Geo.l a) x‖⁻¹) ∧ ∀ (v : E), Cl k 0 0 fun x => (A v) x / ‖(Geo.l a) x‖
      --> ⊢ (Cl (k + 1) 1 0 fun x => ‖(Geo.l a) x‖⁻¹) ∧ ∀ (v : E), Cl (k + 1) 0 0 fun x => (A v) x / ‖(Geo.l a) x‖
      exact ⟨⟨ih.1.z, fun v => .inv s p ih.1 ((ih.2 v).cg (d v))⟩, fun w => ⟨(ih.2 w).z, fun v =>
        .div s (T.lin _).sm p ih.1 ((ih.2 v).cg (d v)) ((T.const (A w v) k).cg fun x _ => D_of (A w).hasFDerivAt v) (ih.2 w)⟩⟩
  have e v : T 0 0 (D v fun x => ‖Geo.l a x‖) := fun k => ((H k).2 v).cg (d v)
  exact ⟨.ind s (.lin (Geo.l a) (by simp)) fun k v _ => (e v).up (by omega) k, e, p, b⟩
lemma Len.add (h : Len f) (j : Len g) : Len fun x => f x+g x :=
  ⟨h.t.add j.t, fun v => ((h.d v).add (j.d v)).cg fun x u => D_add (h.t.df u) (j.t.df u), fun x u => add_pos (h.p x u) (j.p x u),
   h.b.mono le_rfl (by simp) fun x u => by
    --> ⊢ |(f x + g x)⁻¹| ≤ |(f x)⁻¹|
    have := h.p x u; have := j.p x u; gcongr; /-> this✝ : 0 < f x;  this : 0 < g x  ⊢ f x ≤ f x + g x -/ linarith⟩
lemma Len.inv (h : Len f) : T 1 0 fun x => (f x)⁻¹ :=
  .ind (fun x u => (h.t.sm x u).inv (h.p x u).ne') h.b fun k v i => .inv h.t.sm h.p i (h.d v k)
lemma Len.div (h : Len f) (j : Len g) (l : ∀ x, g x ≤ f x) : T 0 0 fun x => g x/f x :=
  .ind (fun x u => (j.t.sm x u).div (h.t.sm x u) (h.p x u).ne') (.ofC 1 fun x u => by
    --> ⊢ |g x / f x| ≤ 1 * rexp (-0 x)
    simp [abs_of_pos (div_pos (j.p x u) (h.p x u)), div_le_one (h.p x u), l])
    fun k v i => .div h.t.sm j.t.sm h.p (h.inv k) (h.d v k) (j.d v k) i
lemma abs_log_le {s : ℝ} (h : 0 < s) : |log s| ≤ s+s⁻¹ := by
  have := log_le_self h.le; have := log_le_self (inv_pos.2 h).le; rw [log_inv] at this
  --> this✝ : log s ≤ s;  this : -log s ≤ s⁻¹
  have := inv_pos.2 h; rw [abs_le]; /-> this : 0 < s⁻¹  ⊢ -(s + s⁻¹) ≤ log s ∧ log s ≤ s + s⁻¹ -/ constructor <;> linarith
lemma Len.log (h : Len f) : T 0 0 fun x => f x*log (f x) := by
  have l : T 1 0 fun x => Real.log (f x) := .ind (fun x u => (h.t.sm x u).log (h.p x u).ne')
    ((h.t.up.add h.inv).bd.mono le_rfl (by simp) fun x u => (abs_log_le (h.p x u)).trans (le_abs_self _))
    fun k v _ => (h.inv.ml (h.t.d v) k).cg fun x u => D_comp (h.t.df u) (hasDerivAt_log (h.p x u).ne')
  refine .ind (h.t.ml l).sm (((h.t.pow 2).add (.const 1)).bd.mono le_rfl (by simp) fun x u => ?_)
    fun k v _ => ((l.add (T.const 1).up).ml (h.d v) k).cg fun x u => D_comp (h.t.df u) (hasDerivAt_mul_log (h.p x u).ne')
  --> x : E;  u : U x  ⊢ |f x * Real.log (f x)| ≤ |f x ^ 2 + 1|
  have p := h.p x u
  --> p : 0 < f x
  rw [abs_mul, abs_of_pos p]; grw [abs_log_le p, ← le_abs_self]; apply le_of_eq; /-> ⊢ f x * (f x + (f x)⁻¹) = f x ^ 2 + 1 -/ field_simp
abbrev Dc (n : ℕ) (f : E → ℝ) := T n (fun x => ‖x‖/4) f
lemma T.z (h : Dc n f) : T n 0 f := T.rt h fun x => by simp; /-> ⊢ 0 ≤ ‖x‖ / 4 -/ positivity
lemma Test.dc (h : Test f) : Dc 0 f := h.t (by fun_prop)
lemma T.mm (h : Dc n f) (j : Dc m g) : Dc (n+m) fun x => f x*g x := T.ml h (T.z j)
end Li
end
-- uses A
noncomputable section
open MeasureTheory Filter Topology Real
open scoped ContDiff
namespace Li
lemma poly_exp (p : ℕ) {c : ℝ} (h : 0 < c) : ∃ C, 0 ≤ C ∧ ∀ r : ℝ, 0 ≤ r → (1+r)^p ≤ C*exp (c*r) := by
  refine ⟨p.factorial*exp c/c^p, by positivity, fun r hr => ?_⟩
  have := pow_div_factorial_le_exp (c*(1+r)) (by positivity) p
  rw [mul_pow, mul_add, exp_add, mul_one] at this
  field_simp at this ⊢; linarith
lemma int_pe (k : ℕ) {c : ℝ} (h : 0 < c) : IntegrableOn (fun r : ℝ => r^k*exp (-(c*r))) (Set.Ioi 0) := by
  simpa using integrableOn_rpow_mul_exp_neg_mul_rpow (s := k) (p := 1) (by linarith [k.cast_nonneg (α := ℝ)]) (by norm_num) h
variable {E : Type} [NormedAddCommGroup E] [NormedSpace ℝ E] [FiniteDimensional ℝ E]
lemma int_exp [MeasurableSpace E] [BorelSpace E] (μ : Measure E) [μ.IsAddHaarMeasure] {c : ℝ} (h : 0 < c) :
    Integrable (fun x => exp (-(c*‖x‖))) μ := by
  rcases subsingleton_or_nontrivial E with _ | _
  --> h✝ : Subsingleton E
  · exact .of_finite
  --> h✝ : Nontrivial E
  · exact (integrable_fun_norm_addHaar μ (f := fun r => exp (-(c*r)))).2 (int_pe _ h)
lemma int_exp2 {c : ℝ} (h : 0 < c) : Integrable fun x : Space => ‖x‖⁻¹^2*exp (-(c*‖x‖)) :=
  (integrable_fun_norm_addHaar volume (f := fun r => r⁻¹^2*exp (-(c*r)))).2 <| (int_pe 0 h).congr_fun (fun r (hr : 0 < r) => by simp; field_simp) measurableSet_Ioi
variable [MeasureSpace E] [BorelSpace E] [(volume : Measure E).IsAddHaarMeasure]
lemma int_sur (A : E →L[ℝ] Space) (s : Function.Surjective A) : Integrable fun x => ‖A x‖⁻¹^2*exp (-(1/8*‖x‖)) := by
  obtain ⟨B,hB⟩ := A.exists_rightInverse_of_surjective (LinearMap.range_eq_top.2 s)
  --> B : Space →L[ℝ] E;  hB : A ∘SL B = ContinuousLinearMap.id ℝ Space
  let e := ContinuousLinearEquiv.equivOfRightInverse A B (fun x => congr($hB x))
  obtain ⟨C,hC,b⟩ := e.toContinuousLinearMap.bound
  --> C : ℝ;  hC : 0 < C;  b : ∀ (x : E), ‖↑e x‖ ≤ C * ‖x‖
  have c : 0 < 1/(16*C) := by positivity
  have i := (int_exp2 c).mul_prod (int_exp (E := A.ker) Measure.addHaar c)
  --> i : Integrable (fun z => ‖z.1‖⁻¹ ^ 2 * rexp (-(1 / (16 * C) * ‖z.1‖)) * rexp (-(1 / (16 * C) * ‖z.2‖))) (volume.prod Measure.addHaar)
  have := i.smul_measure_nnreal (c := Measure.addHaarScalarFactor (volume.map e) (volume.prod Measure.addHaar))
  --> this : Integrable (fun z => ‖z.1‖⁻¹ ^ 2 * rexp (-(1 / (16 * C) * ‖z.1‖)) * rexp (-(1 / (16 * C) * ‖z.2‖))) ((Measure.map (⇑e) volume).addHaarScalarFactor (volume.prod Measure.addHaar) • volume.prod Measure.addHaar)
  rw [← Measure.isAddLeftInvariant_eq_smul] at this
  --> this : Integrable … (Measure.map (⇑e) volume)
  refine (this.comp_measurable e.continuous.measurable).mono' (Measurable.aestronglyMeasurable (by fun_prop)) (.of_forall fun x => ?_)
  --> x : E
  --> ⊢ ‖‖A x‖⁻¹ ^ 2 * rexp (-(1 / 8 * ‖x‖))‖ ≤ ((fun z => ‖z.1‖⁻¹ ^ 2 * rexp (-(1 / (16 * C) * ‖z.1‖)) * rexp (-(1 / (16 * C) * ‖z.2‖))) ∘ ⇑e) x
  rw [norm_of_nonneg (by positivity), Function.comp, mul_assoc, ← exp_add]
  --> ⊢ ‖A x‖⁻¹ ^ 2 * rexp (-(1 / 8 * ‖x‖)) ≤ ‖(e x).1‖⁻¹ ^ 2 * rexp (-(1 / (16 * C) * ‖(e x).1‖) + -(1 / (16 * C) * ‖(e x).2‖))
  have h1 : ‖(e x).1‖ ≤ _ := (norm_fst_le _).trans (b x)
  --> h1 : ‖(e x).1‖ ≤ C * ‖x‖
  have h2 : ‖(e x).2‖ ≤ _ := (norm_snd_le _).trans (b x)
  --> h2 : ‖(e x).2‖ ≤ C * ‖x‖
  refine mul_le_mul_of_nonneg_left (exp_le_exp.2 ?_) (by positivity)
  --> ⊢ -(1 / 8 * ‖x‖) ≤ -(1 / (16 * C) * ‖(e x).1‖) + -(1 / (16 * C) * ‖(e x).2‖)
  field_simp; /-> ⊢ -(‖x‖ * 16 * C) ≤ 8 * (-‖(e x).1‖ + -‖(e x).2‖) -/ linarith
variable [Geo E] {n m : ℕ} {R f g : E → ℝ}
lemma aeU : ∀ᵐ x : E, U x := ae_all_iff.2 fun a => by
  --> ⊢ ∀ᵐ (a_1 : E), (Geo.l a) a_1 ≠ 0
  have := Measure.addHaar_submodule volume (Geo.l a).ker (fun h => by
    --> h : (↑(Geo.l a)).ker = ⊤  ⊢ False
    obtain ⟨y,hy⟩ := exists_ne (0 : Space); obtain ⟨x,rfl⟩ := Geo.sur a y
    --> x : E;  hy : (Geo.l a) x ≠ 0
    exact hy (show x ∈ (Geo.l a).ker by rw [h]; /-> ⊢ x ∈ ⊤ -/ trivial))
  --> this : volume ↑(↑(Geo.l a)).ker = 0
  exact measure_eq_zero_iff_ae_notMem.1 this
lemma intU (h : ∀ x, U x → f x = g x) : ∫ x, f x = ∫ x, g x := integral_congr_ae (aeU.mono h)
lemma T.ms (h : T n R f) : AEStronglyMeasurable f volume := by
  have := ContinuousOn.aestronglyMeasurable (μ := volume) (f := f) (s := {x | U x}) (fun x u => (h.sm x u).continuousAt.continuousWithinAt)
    (isOpen_iff_mem_nhds.2 fun x u => U.ev u).measurableSet
  --> this : AEStronglyMeasurable f (volume.restrict {x | U x})
  rwa [Measure.restrict_eq_self_of_ae_mem (s := {x : E | U x}) aeU] at this
lemma T.int (h : Dc n f) (l : n ≤ 2 := by omega) : Integrable f := by
  obtain ⟨p,C,H⟩ := (T.up h l).bd
  --> p : ℕ;  C : NNReal
  --> H : ∀ (x : E), U x → |f x| ≤ ↑C * ww x ^ 2 * (1 + ‖x‖) ^ p * rexp (-(fun x => ‖x‖ / 4) x)
  obtain ⟨B,B0,b⟩ := poly_exp p (c := 1/8) (by norm_num)
  --> B : ℝ;  B0 : 0 ≤ B;  b : ∀ (r : ℝ), 0 ≤ r → (1 + r) ^ p ≤ B * rexp (1 / 8 * r)
  have i := (int_exp (E := E) volume (c := 1/8) (by norm_num)).add ((integrable_finset_sum Finset.univ fun a _ => int_sur (E := E) _ (Geo.sur a)).const_mul (Finset.univ (α := Geo.ι E)).card)
  --> i : Integrable ((fun x => rexp (-(1 / 8 * ‖x‖))) + fun x => ↑Finset.univ.card * ∑ i, ‖(Geo.l i) x‖⁻¹ ^ 2 * rexp (-(1 / 8 * ‖x‖))) volume
  refine (i.const_mul (2*C*B)).mono' (T.ms h) (aeU.mono fun x u => (H x u).trans ?_)
  --> x : E;  u : U x
  --> ⊢ ↑C * ww x ^ 2 * (1 + ‖x‖) ^ p * rexp (-(fun x => ‖x‖ / 4) x) ≤ 2 * ↑C * B * ((fun x => rexp (-(1 / 8 * ‖x‖))) + fun x => ↑Finset.univ.card * ∑ i, ‖(Geo.l i) x‖⁻¹ ^ 2 * rexp (-(1 / 8 * ‖x‖))) x
  have w : ww x^2 ≤ 2*(1+(Finset.univ (α := Geo.ι E)).card*∑ a, ‖Geo.l a x‖⁻¹^2) := by
    grw [ww, add_sq_le, sq_sum_le_card_mul_sum_sq]; /-> ⊢ 2 * (1 ^ 2 + ↑Finset.univ.card * ∑ i, ‖(Geo.l i) x‖⁻¹ ^ 2) ≤ … -/ simp
  grw [w, b _ (norm_nonneg x)]
  --> ⊢ ↑C * (2 * (1 + ↑Finset.univ.card * ∑ a, ‖(Geo.l a) x‖⁻¹ ^ 2)) * (B * rexp (1 / 8 * ‖x‖)) * rexp (-(fun x => ‖x‖ / 4) x) ≤ …
  simp only [Pi.add_apply, ← Finset.sum_mul]
  --> ⊢ … * rexp (-(‖x‖ / 4)) ≤ 2 * ↑C * B * (rexp (-(1 / 8 * ‖x‖)) + ↑Finset.univ.card * ((∑ a, ‖(Geo.l a) x‖⁻¹ ^ 2) * rexp (-(1 / 8 * ‖x‖))))
  rw [show -(1/8*‖x‖) = 1/8*‖x‖ + -(‖x‖/4) by ring, exp_add]; apply le_of_eq; /-> ⊢ … = 2 * ↑C * B * (rexp (1 / 8 * ‖x‖) * rexp (-(‖x‖ / 4)) + ↑Finset.univ.card * ((∑ a, ‖(Geo.l a) x‖⁻¹ ^ 2) * (rexp (1 / 8 * ‖x‖) * rexp (-(‖x‖ / 4))))) -/ ring
lemma T.ii (h : Dc n f) (j : Dc m g) (l : n+m ≤ 2 := by omega) : Integrable fun x => f x*g x := T.int (T.mm h j) l
lemma tww : T 1 0 (ww (E := E)) := (T.const 1).up.add (T.sum _ fun a => (len a).inv)
structure Cut (c : ℕ → E → ℝ) : Prop where
  s : ∀ n, ContDiff ℝ ∞ (c n)
  b : ∀ n x, |c n x| ≤ 1
  d : ∀ v, ∃ C, ∀ n x, U x → |D v (c n) x| ≤ C*ww x
  e : ∀ x, U x → ∀ᶠ n in atTop, ∀ᶠ y in 𝓝 x, c n y = 1
variable {c e : ℕ → E → ℝ}
lemma Cut.df (h : Cut c) (n x) : DifferentiableAt ℝ (c n) x := (h.s n).differentiable (by simp) x
lemma Cut.mul (h : Cut c) (j : Cut e) : Cut fun n x => c n x*e n x := by
  refine ⟨fun n => (h.s n).mul (j.s n), fun n x => ?_, fun v => ?_, fun x u => ?_⟩
  --> n : ℕ;  x : E  ⊢ |c n x * e n x| ≤ 1
  · grw [abs_mul, h.b, j.b]; /-> ⊢ 1 * 1 ≤ 1 -/ simp
  --> v : E  ⊢ ∃ C, ∀ (n : ℕ) (x : E), U x → |D v (fun x => c n x * e n x) x| ≤ C * ww x
  · obtain ⟨A,a⟩ := h.d v; obtain ⟨B,b⟩ := j.d v
    --> A : ℝ;  a : ∀ (n : ℕ) (x : E), U x → |D v (c n) x| ≤ A * ww x;  B : ℝ
    --> b : ∀ (n : ℕ) (x : E), U x → |D v (e n) x| ≤ B * ww x
    refine ⟨A+B,fun n x u => ?_⟩
    --> n : ℕ;  x : E;  u : U x  ⊢ |D v (fun x => c n x * e n x) x| ≤ (A + B) * ww x
    grw [D_mul (h.df n x) (j.df n x), abs_add_le, abs_mul, abs_mul, h.b, j.b]; /-> ⊢ 1 * |D v (e n) x| + 1 * |D v (c n) x| ≤ (A + B) * ww x -/ linarith [a n x u, b n x u]
  --> x : E;  u : U x  ⊢ ∀ᶠ (n : ℕ) in atTop, ∀ᶠ (y : E) in 𝓝 x, c n y * e n y = 1
  · filter_upwards [h.e x u, j.e x u] with n a b
    --> n : ℕ;  a : ∀ᶠ (y : E) in 𝓝 x, c n y = 1;  b : ∀ᶠ (y : E) in 𝓝 x, e n y = 1
    filter_upwards [a,b] with y a b; /-> y : E;  a : c n y = 1;  b : e n y = 1 -/ simp [a,b]
lemma Cut.pull (h : Cut c) (A : E →L[ℝ] E) (a : Mor A) : Cut fun n x => c n (A x) := by
  refine ⟨fun n => (h.s n).comp A.contDiff, fun n x => h.b _ _, fun v => ?_, fun x u => (h.e _ (a.u u)).mono fun n k => (A.continuous.tendsto x).eventually k⟩
  --> v : E  ⊢ ∃ C, ∀ (n : ℕ) (x : E), U x → |D v (fun x => c n (A x)) x| ≤ C * ww x
  obtain ⟨C,k⟩ := h.d (A v); obtain ⟨B,b⟩ := a.w
  --> C : ℝ;  k : ∀ (n : ℕ) (x : E), U x → |D (A v) (c n) x| ≤ C * ww x;  B : NNReal
  --> b : ∀ (x : E), ww (A x) ≤ ↑B * ww x
  refine ⟨|C| * B, fun n x u => ?_⟩
  --> n : ℕ;  x : E;  u : U x  ⊢ |D v (fun x => c n (A x)) x| ≤ |C| * ↑B * ww x
  rw [D_pull A (h.df _ _), mul_assoc]; /-> ⊢ |D (A v) (c n) (A x)| ≤ |C| * (↑B * ww x) -/ exact (k _ _ (a.u u)).trans (mul_le_mul (le_abs_self _) (b x) (ww0 _).le (abs_nonneg _))
def Ins (f : E → ℝ) := HasCompactSupport f ∧ ∀ x, ¬ U x → ∀ᶠ y in 𝓝 x, f y = 0
lemma Ins.mul (h : Ins f) (g : E → ℝ) : Ins fun x => f x*g x := ⟨h.1.mul_right, fun x u => (h.2 x u).mono fun y k => by simp [k]⟩
lemma exCut : ∃ c : ℕ → E → ℝ, Cut c ∧ ∀ n, Ins (c n) := by
  classical
  let b : ContDiffBump (0 : E) := default
  let B : ContDiffBump (0 : Space) := default
  have tb : Test b := ⟨b.contDiff, b.hasCompactSupport⟩
  have tB : Test B := ⟨B.contDiff, B.hasCompactSupport⟩
  have h1 : Cut fun n x => b ((1/(n+1) : ℝ) • x) := by
    refine ⟨fun n => tb.1.comp (by fun_prop), fun n x => by simpa [abs_of_nonneg b.nonneg] using b.le_one, fun v => ?_, fun x u => ?_⟩
    --> v : E  ⊢ ∃ C, ∀ (n : ℕ) (x : E), U x → |D v (fun x => ↑b ((1 / (↑n + 1)) • x)) x| ≤ C * ww x
    · obtain ⟨C,h⟩ := (tb.d v).1.continuous.bounded_above_of_compact_support (tb.d v).2
      --> C : ℝ;  h : ∀ (x : E), ‖D v (↑b) x‖ ≤ C
      have C0 := (norm_nonneg _).trans (h 0)
      --> C0 : 0 ≤ C
      refine ⟨C,fun n x _ => ?_⟩
      --> n : ℕ;  x : E;  x✝ : U x
      erw [D_pull ((1/(n+1) : ℝ) • ContinuousLinearMap.id ℝ E) (tb.df _)]
      --> ⊢ |D (((1 / (↑n + 1)) • ContinuousLinearMap.id ℝ E) v) (↑b) (((1 / (↑n + 1)) • ContinuousLinearMap.id ℝ E) x)| ≤ C * ww x
      simp [D, -one_div]; rw [mul_comm]
      --> ⊢ |(fderiv ℝ (↑b) ((1 / (↑n + 1)) • x)) v| * |1 / (↑n + 1)| ≤ C * ww x
      exact mul_le_mul (h _) (by grw [← ww1]; rw [abs_of_pos (by positivity), div_le_one (by positivity)]; simp) (abs_nonneg _) C0
    --> x : E;  u : U x  ⊢ ∀ᶠ (n : ℕ) in atTop, ∀ᶠ (y : E) in 𝓝 x, ↑b ((1 / (↑n + 1)) • y) = 1
    · have := (tendsto_one_div_add_atTop_nhds_zero_nat (𝕜 := ℝ)).smul_const x; rw [zero_smul] at this
      --> this : Tendsto (fun x_1 => (1 / (↑x_1 + 1)) • x) atTop (𝓝 0)
      exact (this.eventually b.eventuallyEq_one.eventually_nhds).mono fun n h => ((continuous_const_smul _).tendsto x).eventually h
  have h2 (a : Geo.ι E) : Cut fun n x => 1-B (((n : ℝ) • Geo.l a) x) := by
    refine ⟨fun n => contDiff_const.sub (tB.1.comp (ContinuousLinearMap.contDiff _)), fun n x => by rw [abs_of_nonneg (sub_nonneg.2 B.le_one)]; simp [B.nonneg], fun v => ?_, fun x u => ?_⟩
    --> v : E  ⊢ ∃ C, ∀ (n : ℕ) (x : E), U x → |D v (fun x => 1 - ↑B ((↑n • Geo.l a) x)) x| ≤ C * ww x
    · have t := tB.d (Geo.l a v)
      --> t : Test (D ((Geo.l a) v) ↑B)
      obtain ⟨C,h⟩ := (t.1.continuous.mul continuous_norm).bounded_above_of_compact_support t.2.mul_right
      --> C : ℝ;  h : ∀ (x : Space), ‖(D ((Geo.l a) v) ↑B * fun a => ‖a‖) x‖ ≤ C
      have C0 := (norm_nonneg _).trans (h 0)
      --> C0 : 0 ≤ C
      refine ⟨C,fun n x u => ?_⟩
      --> n : ℕ;  x : E;  u : U x
      rw [D, fderiv_const_sub, ContinuousLinearMap.neg_apply, abs_neg, ← D, D_pull _ (tB.df _)]
      --> ⊢ |D ((↑n • Geo.l a) v) (↑B) ((↑n • Geo.l a) x)| ≤ C * ww x
      grw [← wwl x a]; rw [le_mul_inv_iff₀ (u.pos a)]
      --> ⊢ |D ((↑n • Geo.l a) v) (↑B) ((↑n • Geo.l a) x)| * ‖(Geo.l a) x‖ ≤ C
      have := h ((n : ℝ) • Geo.l a x); simp [D, norm_smul] at this ⊢; /-> this : |(fderiv ℝ (↑B) (↑n • (Geo.l a) x)) ((Geo.l a) v)| * (↑n * ‖(Geo.l a) x‖) ≤ C  ⊢ ↑n * |(fderiv ℝ (↑B) (↑n • (Geo.l a) x)) ((Geo.l a) v)| * ‖(Geo.l a) x‖ ≤ C -/ linarith
    --> x : E;  u : U x  ⊢ ∀ᶠ (n : ℕ) in atTop, ∀ᶠ (y : E) in 𝓝 x, 1 - ↑B ((↑n • Geo.l a) y) = 1
    · filter_upwards [(tendsto_natCast_atTop_atTop.atTop_mul_const (u.pos a)).eventually_gt_atTop B.rOut] with n h
      --> n : ℕ;  h : B.rOut < ↑n * ‖(Geo.l a) x‖
      filter_upwards [continuousAt_const.eventually_lt (g := fun x => n*‖Geo.l a x‖) (by fun_prop) h] with y h
      --> y : E;  h : B.rOut < ↑n * ‖(Geo.l a) y‖
      rw [B.zero_of_le_dist (by simpa [norm_smul] using h.le), sub_zero]
  have h3 (s : Finset (Geo.ι E)) : Cut fun n x => ∏ a ∈ s, (1-B (((n : ℝ) • Geo.l a) x)) := by
    induction s using Finset.induction with
    --> ⊢ Cut fun n x => ∏ a ∈ ∅, (1 - ↑B ((↑n • Geo.l a) x))
    | empty => exact ⟨fun _ => contDiff_const, by simp, fun v => ⟨0,by simp⟩, by simp⟩
    --> a : Geo.ι E;  h : a ∉ s;  ih : Cut fun n x => ∏ a ∈ s, (1 - ↑B ((↑n • Geo.l a) x))
    --> ⊢ Cut fun n x => ∏ a ∈ insert a s, (1 - ↑B ((↑n • Geo.l a) x))
    | insert a s h ih => simpa only [Finset.prod_insert h] using (h2 a).mul ih
  refine ⟨_, h1.mul (h3 .univ), fun n => ⟨(tb.2.comp_smul (by positivity)).mul_right, fun x u => ?_⟩⟩
  --> n : ℕ;  x : E;  u : ¬U x
  --> ⊢ ∀ᶠ (y : E) in 𝓝 x, (fun x => ↑b ((1 / (↑n + 1)) • x) * ∏ a, (1 - ↑B ((↑n • Geo.l a) x))) y = 0
  obtain ⟨a,h⟩ : ∃ a, Geo.l a x = 0 := by simpa [U] using u
  filter_upwards [(((n : ℝ) • Geo.l a).continuous.tendsto' x 0 (by simp [h])).eventually B.eventuallyEq_one] with y h
  --> y : E;  h : ↑B ((↑n • Geo.l a) y) = 1 ((↑n • Geo.l a) y)
  --> ⊢ ↑b ((1 / (↑n + 1)) • y) * ∏ a, (1 - ↑B ((↑n • Geo.l a) y)) = 0
  rw [Finset.prod_eq_zero (Finset.mem_univ a) (by rw [h]; simp), mul_zero]
lemma Cut.test (h : Cut c) (i : ∀ n, Ins (c n)) (s : Sm f) (n) : Test fun x => c n x*f x := by
  refine ⟨contDiff_iff_contDiffAt.2 fun x => ?_, ((i n).mul f).1⟩
  --> x : E  ⊢ ContDiffAt ℝ ∞ (fun x => c n x * f x) x
  by_cases u : U x
  --> u : U x
  · exact (h.s n).contDiffAt.mul (s x u)
  --> u : ¬U x
  · exact contDiffAt_const.congr_of_eventuallyEq (((i n).mul f).2 x u)
lemma Cut.ld (h : Cut c) (i : ∀ n, Ins (c n)) (s : Dc m f) (v : E) (p : ℕ) [NeZero p]
    (hp : ∀ g : E → ℝ, Dc (m+1) g → MemLp g p) :
    Tendsto (fun n => ∫ x, D v (fun x => c n x*f x) x^p) atTop (𝓝 (∫ x, D v f x^p)) := by
  obtain ⟨C,b⟩ := h.d v
  --> C : ℝ;  b : ∀ (n : ℕ) (x : E), U x → |D v (c n) x| ≤ C * ww x
  have I := ((hp _ (T.d s v)).norm.add ((hp _ (T.ml s tww)).norm.const_mul C)).integrable_norm_pow (NeZero.ne p)
  --> I : Integrable (fun x => ‖((fun x => ‖D v f x‖) + fun x => C * ‖f x * ww x‖) x‖ ^ p) volume
  refine tendsto_integral_of_dominated_convergence _ (fun n => (((h.test i (T.sm s) n).d v).1.continuous.pow p).aestronglyMeasurable) I (fun n => aeU.mono fun x u => ?_) (aeU.mono fun x u => ?_)
  --> n : ℕ;  x : E;  u : U x
  --> ⊢ ‖D v (fun x => c n x * f x) x ^ p‖ ≤ ‖((fun x => ‖D v f x‖) + fun x => C * ‖f x * ww x‖) x‖ ^ p
  · rw [norm_pow]; gcongr; refine le_trans ?_ (le_abs_self _)
    --> ⊢ ‖D v (fun x => c n x * f x) x‖ ≤ ((fun x => ‖D v f x‖) + fun x => C * ‖f x * ww x‖) x
    rw [D_mul (h.df _ _) (T.df s u)]; grw [norm_add_le]; simp [abs_of_pos (ww0 x)]; grw [h.b, b n x u]; /-> ⊢ 1 * |D v f x| + |f x| * (C * ww x) ≤ |D v f x| + C * (|f x| * ww x) -/ linarith
  --> x : E;  u : U x  ⊢ Tendsto (fun n => D v (fun x => c n x * f x) x ^ p) atTop (𝓝 (D v f x ^ p))
  · refine tendsto_nhds_of_eventually_eq ((h.e x u).mono fun n k => ?_)
    --> n : ℕ;  k : ∀ᶠ (y : E) in 𝓝 x, c n y = 1  ⊢ D v (fun x => c n x * f x) x ^ p = D v f x ^ p
    unfold D; /-> ⊢ (fderiv ℝ (fun x => c n x * f x) x) v ^ p = (fderiv ℝ f x) v ^ p -/ rw [EventuallyEq.fderiv_eq (f := f) (k.mono fun y k => by simp [k])]
lemma Cut.lv (h : Cut c) (i : Integrable f) (p : ℕ) : Tendsto (fun n => ∫ x, c n x^p*f x) atTop (𝓝 (∫ x, f x)) := by
  refine tendsto_integral_of_dominated_convergence _ (fun n => ((h.s n).continuous.pow p).aestronglyMeasurable.mul i.1) i.norm (fun n => .of_forall fun x => ?_) (aeU.mono fun x u => ?_)
  --> n : ℕ;  x : E  ⊢ ‖c n x ^ p * f x‖ ≤ ‖f x‖
  · simp; grw [h.b]; /-> ⊢ 1 ^ p * |f x| ≤ |f x| -/ simp
  --> x : E;  u : U x  ⊢ Tendsto (fun n => c n x ^ p * f x) atTop (𝓝 (f x))
  · exact tendsto_nhds_of_eventually_eq ((h.e x u).mono fun n k => by simp [k.self_of_nhds])
lemma T.l2 (h : Dc n f) (l : n ≤ 1 := by omega) : MemLp f 2 := (memLp_two_iff_integrable_sq (T.ms h)).2 (by simpa [sq] using T.ii h h)
lemma intD (h : Dc 1 f) (v : E) : ∫ x, D v f x = 0 := by
  obtain ⟨c,k,i⟩ := exCut (E := E)
  --> c : ℕ → E → ℝ;  k : Cut c;  i : ∀ (n : ℕ), Ins (c n)
  have := k.ld i h v 1 fun g h => by simpa [memLp_one_iff_integrable] using T.int h
  --> this : Tendsto (fun n => ∫ (x : E), D v (fun x => c n x * f x) x ^ 1) atTop (𝓝 (∫ (x : E), D v f x ^ 1))
  simp only [pow_one] at this
  --> this : Tendsto (fun n => ∫ (x : E), D v (fun x => c n x * f x) x) atTop (𝓝 (∫ (x : E), D v f x))
  refine tendsto_nhds_unique this (tendsto_const_nhds.congr fun n => ?_)
  --> n : ℕ  ⊢ 0 = ∫ (x : E), D v (fun x => c n x * f x) x
  have t := k.test i (T.sm h) n
  --> t : Test fun x => c n x * f x
  have := integral_mul_fderiv_eq_neg_fderiv_mul_of_integrable (μ := volume) (f := fun _ => (1:ℝ)) (g := fun x => c n x*f x) (v := v) (by simp)
    (by simp only [one_mul]; exact T.int (t.d v).dc) (by simpa using T.int t.dc) (by simp) (fun x _ => t.df x)
  --> this : ∫ (x : E), 1 * (fderiv ℝ (fun x => c n x * f x) x) v = -∫ (x : E), (fderiv ℝ (fun x => 1) x) v * (c n x * f x)
  simpa [D] using this.symm
def ip {X : Type} [MeasureSpace X] (f g : X → ℝ) := ∫ x, f x*g x
lemma ipc {X : Type} [MeasureSpace X] (f g : X → ℝ) : ip f g = ip g f := by simp [ip, mul_comm]
lemma ip0 {X : Type} [MeasureSpace X] (f : X → ℝ) : 0 ≤ ip f f := integral_nonneg fun _ => mul_self_nonneg _
lemma ibp (h : Dc 0 f) (j : Dc 0 g) (v : E) : ip (D v f) (D v g) = -∫ x, f x*D v (D v g) x := by
  have := intD (T.mm h (T.d j v)) v
  --> this : ∫ (x : E), D v (fun x => f x * D v g x) x = 0
  rw [intU fun x u => D_mul (T.df h u) ((T.d j v).df u), integral_add (T.ii h ((T.d j v).d v)) (T.ii (T.d j v) (T.d h v))] at this
  --> this : (∫ (a : E), f a * D v (D v g) a) + ∫ (a : E), D v g a * D v f a = 0
  rw [ipc, ip]; /-> ⊢ ∫ (x : E), D v g x * D v f x = -∫ (x : E), f x * D v (D v g) x -/ linarith
def DD (E : Type) [NormedAddCommGroup E] [NormedSpace ℝ E] [Geo E] : Submodule ℝ (E → ℝ) where
  carrier := {f | Dc 0 f}
  add_mem' := T.add
  zero_mem' := T.zero
  smul_mem' c _ h := T.cm h c
lemma dd (f : DD E) : T 0 (fun x => ‖x‖/4) f.1 := f.2
def mkB {M : Type} [AddCommGroup M] [Module ℝ M] (b : M → M → ℝ) (s : ∀ f g, b f g = b g f) (a : ∀ f g h, b (f+g) h = b f h+b g h)
    (m : ∀ (c : ℝ) f g, b (c • f) g = c*b f g) : M →ₗ[ℝ] M →ₗ[ℝ] ℝ :=
  LinearMap.mk₂ ℝ b a m (fun f g h => by simp [s f, a]) (fun c f g => by simp [s f, m])
def pot (W : E → ℝ) (w : T 1 0 W) := mkB (M := DD E) (fun f g => ∫ x, W x*(f.1 x*g.1 x)) (by simp [mul_comm])
  (fun f g h => by rw [← integral_add (w.lm ((dd f).mm (dd h))).int (w.lm ((dd g).mm (dd h))).int]; congr 1; ext; simp; /-> x✝ : E  ⊢ W x✝ * ((↑f x✝ + ↑g x✝) * ↑h x✝) = W x✝ * (↑f x✝ * ↑h x✝) + W x✝ * (↑g x✝ * ↑h x✝) -/ ring)
  (fun c f g => by rw [← integral_const_mul]; congr 1; ext; simp; /-> x✝ : E  ⊢ W x✝ * (c * ↑f x✝ * ↑g x✝) = c * (W x✝ * (↑f x✝ * ↑g x✝)) -/ ring)
lemma pot_eq (W : E → ℝ) (w f g) : pot W w f g = ∫ x, W x*(f.1 x*g.1 x) := rfl
lemma potc (W : E → ℝ) (w f g) : pot W w f g = pot W w g f := by simp [pot_eq, mul_comm]
def nn := pot (fun _ : E => 1) (T.const 1).up
lemma nn_eq (f g : DD E) : nn f g = ip f.1 g.1 := by simp [nn, pot_eq, ip]
def kd (v : E) := mkB (M := DD E) (fun f g => ip (D v f.1) (D v g.1)) (fun _ _ => ipc _ _)
  (fun f g h => by
    --> ⊢ ip (D v ↑(f + g)) (D v ↑h) = ip (D v ↑f) (D v ↑h) + ip (D v ↑g) (D v ↑h)
    unfold ip; rw [← integral_add (((dd f).d v).ii ((dd h).d v)) (((dd g).d v).ii ((dd h).d v))]
    --> ⊢ ∫ (x : E), D v (↑(f + g)) x * D v (↑h) x = ∫ (a : E), D v (↑f) a * D v (↑h) a + D v (↑g) a * D v (↑h) a
    exact intU fun x u => by rw [← add_mul, ← D_add ((dd f).df u) ((dd g).df u)]; /-> x : E;  u : U x  ⊢ D v (↑(f + g)) x * D v (↑h) x = D v (fun x => ↑f x + ↑g x) x * D v (↑h) x -/ rfl)
  (fun c f g => by
    --> ⊢ ip (D v ↑(c • f)) (D v ↑g) = c * ip (D v ↑f) (D v ↑g)
    unfold ip; rw [← integral_const_mul]; /-> ⊢ ∫ (x : E), D v (↑(c • f)) x * D v (↑g) x = ∫ (a : E), c * (D v (↑f) a * D v (↑g) a) -/ exact intU fun x u => by simp [D, fderiv_const_smul ((dd f).df u), mul_assoc])
def ee (k : Fin 3) : Space := EuclideanSpace.single k 1
def kin (A : Space → E) := ∑ k, kd (A (ee k))
lemma kin_eq (A : Space → E) (f g) : kin A f g = ∑ k, ip (D (A (ee k)) f.1) (D (A (ee k)) g.1) := by simp [kin]; /-> ⊢ ∑ c, ((kd (A (ee c))) f) g = ∑ k, ip (D (A (ee k)) ↑f) (D (A (ee k)) ↑g) -/ rfl
lemma kinc (A : Space → E) (f g) : kin A f g = kin A g f := by simp [kin_eq, ipc]
def lap (A : Space → E) (f : E → ℝ) (x : E) := ∑ k, D (A (ee k)) (D (A (ee k)) f) x
lemma T.lap (h : Dc 0 f) (A : Space → E) : Dc 2 (lap A f) := T.sum _ fun _ => (T.d h _).d _
lemma kin_lap (A : Space → E) (f g) : kin A f g = -∫ x, f.1 x*lap A g.1 x := by
  simp only [kin_eq, ibp (dd f) (dd g), lap, Finset.mul_sum]
  --> ⊢ ∑ x, -∫ (x_1 : E), ↑f x_1 * D (A (ee x)) (D (A (ee x)) ↑g) x_1 = -∫ (x : E), ∑ i, ↑f x * D (A (ee i)) (D (A (ee i)) ↑g) x
  rw [integral_finset_sum _ fun k _ => (dd f).ii (((dd g).d _).d _)]; /-> ⊢ … = -∑ i, ∫ (a : E), ↑f a * D (A (ee i)) (D (A (ee i)) ↑g) a -/ simp

def D2 (f : ℝ → ℝ) (s a b : ℝ) := ∃ g : ℝ → ℝ, (∀ᶠ t in 𝓝 s, HasDerivAt f (g t) t) ∧ g s = a ∧ HasDerivAt g b s
namespace D2
variable {f g : ℝ → ℝ} {s a b c d : ℝ}
lemma cg (h : D2 f s a b) (p : a = c) (q : b = d) : D2 f s c d := p ▸ q ▸ h
lemma const (c : ℝ) : D2 (fun _ => c) s 0 0 := ⟨fun _ => 0, .of_forall fun _ => hasDerivAt_const _ _, rfl, hasDerivAt_const _ _⟩
lemma id : D2 (fun x => x) s 1 0 := ⟨fun _ => 1, .of_forall hasDerivAt_id, rfl, hasDerivAt_const _ _⟩
lemma exp : D2 exp s (exp s) (exp s) := ⟨rexp, .of_forall hasDerivAt_exp, rfl, hasDerivAt_exp _⟩
lemma log (h : s ≠ 0) : D2 log s s⁻¹ (-(s^2)⁻¹) := ⟨_, (eventually_ne_nhds h).mono fun _ => hasDerivAt_log, rfl, hasDerivAt_inv h⟩
lemma zpow (n : ℤ) (h : s ≠ 0) : D2 (·^n) s (n*s^n/s) (n*(n-1)*s^n/s^2) :=
  cg ⟨_, (eventually_ne_nhds h).mono fun t h => hasDerivAt_zpow n t (.inl h), rfl, (hasDerivAt_zpow _ s (.inl h)).const_mul _⟩
    (by simp [zpow_sub_one₀ h]; ring) (by simp [zpow_sub_one₀ h]; /-> ⊢ ↑n * ((↑n - 1) * (s ^ n * s⁻¹ * s⁻¹)) = ↑n * (↑n - 1) * s ^ n / s ^ 2 -/ ring)
lemma pow (n : ℕ) (h : s ≠ 0) : D2 (·^n) s (n*s^n/s) (n*(n-1)*s^n/s^2) := by simpa using zpow n h
lemma add (h : D2 f s a b) (j : D2 g s c d) : D2 (fun x => f x+g x) s (a+c) (b+d) := by
  obtain ⟨p,h,rfl,h'⟩ := h; obtain ⟨q,j,rfl,j'⟩ := j
  exact ⟨p+q, (h.and j).mono fun t k => k.1.add k.2, rfl, h'.add j'⟩
lemma mul (h : D2 f s a b) (j : D2 g s c d) : D2 (fun x => f x*g x) s (a*g s+f s*c) (b*g s+2*a*c+f s*d) := by
  obtain ⟨p,h,rfl,h'⟩ := h; obtain ⟨q,j,rfl,j'⟩ := j
  exact cg ⟨p*g+f*q, (h.and j).mono fun t k => k.1.mul k.2, rfl, (h'.mul j.self_of_nhds).add (h.self_of_nhds.mul j')⟩ rfl (by ring)
lemma comp (h : D2 f s a b) (j : D2 g (f s) c d) : D2 (fun x => g (f x)) s (c*a) (d*a^2+c*b) := by
  obtain ⟨p,h,rfl,h'⟩ := h; obtain ⟨q,j,rfl,j'⟩ := j
  --> p : ℝ → ℝ;  h : ∀ᶠ (t : ℝ) in 𝓝 s, HasDerivAt f (p t) t;  h' : HasDerivAt p b s;  q : ℝ → ℝ
  --> j : ∀ᶠ (t : ℝ) in 𝓝 (f s), HasDerivAt g (q t) t;  j' : HasDerivAt q d (f s)
  --> ⊢ D2 (fun x => g (f x)) s (q (f s) * p s) (d * p s ^ 2 + q (f s) * b)
  exact cg ⟨(q ∘ f)*p, (h.and (h.self_of_nhds.continuousAt.eventually j)).mono fun t k => k.2.comp t k.1, rfl, (j'.comp s h.self_of_nhds).mul h'⟩ rfl (by simp; /-> ⊢ d * p s * p s = d * p s ^ 2 -/ ring)
lemma sqrt (h : 0 < s) : D2 (√·) (s^2) (1/(2*s)) (-1/(4*s^3)) := by
  have p : s^2 ≠ 0 := by positivity
  refine cg ⟨_, (eventually_ne_nhds p).mono fun _ => hasDerivAt_sqrt, rfl, (hasDerivAt_const _ 1).div ((hasDerivAt_sqrt p).const_mul 2) (by positivity)⟩ ?_ ?_ <;> simp only [sqrt_sq h.le]
  --> ⊢ (0 * (2 * s) - 1 * (2 * (1 / (2 * s)))) / (2 * s) ^ 2 = -1 / (4 * s ^ 3)
  field_simp; /-> ⊢ (0 * 2 * s ^ 2 - 1) * 4 = -2 ^ 2 -/ ring
lemma ex (c : ℝ) : D2 (fun x => rexp (-(c*x))) s (-c*rexp (-(c*s))) (c^2*rexp (-(c*s))) := by
  have := ((const (s := s) (-c)).mul id).comp exp
  --> this : D2 (fun x => rexp (-c * x)) s (rexp (-c * s) * (0 * s + -c * 1)) (rexp (-c * s) * (0 * s + -c * 1) ^ 2 + rexp (-c * s) * (0 * s + 2 * 0 * 1 + -c * 0))
  simp only [neg_mul] at this; /-> this : D2 (fun x => rexp (-(c * x))) s (rexp (-(c * s)) * (0 * s + -(c * 1))) (rexp (-(c * s)) * (0 * s + -(c * 1)) ^ 2 + rexp (-(c * s)) * (0 * s + 2 * 0 * 1 + -(c * 0))) -/ exact this.cg (by ring) (by ring)
end D2
def Jet (f : Space → ℝ) (x g : Space) (l : ℝ) := ∃ h : Fin 3 → ℝ, (∀ k, D2 (fun t => f (x+t • ee k)) 0 (g k) (h k)) ∧ ∑ k, h k = l
def Lap (f : Space → ℝ) (x : Space) (l : ℝ) := ∃ g, Jet f x g l
lemma inn3 (a b : Space) : inner ℝ a b = a 0*b 0+a 1*b 1+a 2*b 2 := by simp [PiLp.inner_apply, Fin.sum_univ_three, mul_comm]
lemma nrm3 (a : Space) : ‖a‖^2 = a 0^2+a 1^2+a 2^2 := by rw [← real_inner_self_eq_norm_sq, inn3]; ring
@[simp] lemma inn_ee (a : Space) (k) : inner ℝ a (ee k) = a k := by simp [ee, EuclideanSpace.inner_single_right]
@[simp] lemma ee_inn (a : Space) (k) : inner ℝ (ee k) a = a k := by rw [real_inner_comm, inn_ee]
@[simp] lemma nrm_ee (k) : ‖ee k‖ = 1 := by simp [ee]
section
variable {f g : Space → ℝ} {x a c : Space} {b d : ℝ}
lemma Jet.lap (h : Jet f x a b) : Lap f x b := ⟨a,h⟩
lemma Lap.cg (h : Lap f x b) (e : ∀ x, g x = f x) (k : d = b) : Lap g x d := by rwa [funext e, k]
lemma Jet.const (c : ℝ) : Jet (fun _ => c) x 0 0 := ⟨0, fun _ => D2.const c, by simp⟩
lemma Jet.add (h : Jet f x a b) (j : Jet g x c d) : Jet (fun x => f x+g x) x (a+c) (b+d) := by
  obtain ⟨p,h,rfl⟩ := h; obtain ⟨q,j,rfl⟩ := j
  --> p : Fin 3 → ℝ;  h : ∀ (k : Fin 3), D2 (fun t => f (x + t • ee k)) 0 (a.ofLp k) (p k);  q : Fin 3 → ℝ
  --> j : ∀ (k : Fin 3), D2 (fun t => g (x + t • ee k)) 0 (c.ofLp k) (q k)
  --> ⊢ Jet (fun x => f x + g x) x (a + c) (∑ k, p k + ∑ k, q k)
  exact ⟨_, fun k => (h k).add (j k), Finset.sum_add_distrib⟩
lemma Jet.mul (h : Jet f x a b) (j : Jet g x c d) : Jet (fun x => f x*g x) x (g x • a+f x • c) (b*g x+2*inner ℝ a c+f x*d) := by
  obtain ⟨p,h,rfl⟩ := h; obtain ⟨q,j,rfl⟩ := j
  --> p : Fin 3 → ℝ;  h : ∀ (k : Fin 3), D2 (fun t => f (x + t • ee k)) 0 (a.ofLp k) (p k);  q : Fin 3 → ℝ
  --> j : ∀ (k : Fin 3), D2 (fun t => g (x + t • ee k)) 0 (c.ofLp k) (q k)
  --> ⊢ Jet (fun x => f x * g x) x (g x • a + f x • c) ((∑ k, p k) * g x + 2 * inner ℝ a c + f x * ∑ k, q k)
  exact ⟨_, fun k => ((h k).mul (j k)).cg (by simp; ring) rfl, by simp [inn3, Fin.sum_univ_three]; /-> ⊢ p 0 * g x + 2 * a.ofLp 0 * c.ofLp 0 + f x * q 0 + (p 1 * g x + 2 * a.ofLp 1 * c.ofLp 1 + f x * q 1) + (p 2 * g x + 2 * a.ofLp 2 * c.ofLp 2 + f x * q 2) = (p 0 + p 1 + p 2) * g x + 2 * (a.ofLp 0 * c.ofLp 0 + a.ofLp 1 * c.ofLp 1 + a.ofLp 2 * c.ofLp 2) + f x * (q 0 + q 1 + q 2) -/ ring⟩
lemma Jet.comp {g : ℝ → ℝ} {c : ℝ} (h : Jet f x a b) (j : D2 g (f x) c d) : Jet (fun x => g (f x)) x (c • a) (d*inner ℝ a a+c*b) := by
  obtain ⟨p,h,rfl⟩ := h
  --> p : Fin 3 → ℝ;  h : ∀ (k : Fin 3), D2 (fun t => f (x + t • ee k)) 0 (a.ofLp k) (p k)
  --> ⊢ Jet (fun x => g (f x)) x (c • a) (d * inner ℝ a a + c * ∑ k, p k)
  exact ⟨_, fun k => (h k).comp (g := g) (c := c) (d := d) (by simpa using j), by simp only [inn3, Fin.sum_univ_three]; /-> ⊢ d * a.ofLp 0 ^ 2 + c * p 0 + (d * a.ofLp 1 ^ 2 + c * p 1) + (d * a.ofLp 2 ^ 2 + c * p 2) = d * (a.ofLp 0 * a.ofLp 0 + a.ofLp 1 * a.ofLp 1 + a.ofLp 2 * a.ofLp 2) + c * (p 0 + p 1 + p 2) -/ ring⟩
lemma Jet.inn (v : Space) : Jet (fun x => inner ℝ v x) x v 0 :=
  ⟨0, fun k => by simpa [inner_add_right, inner_smul_right] using (D2.const (s := 0) (inner ℝ v x)).add (D2.id.mul (.const (v k))), by simp⟩
lemma Jet.dist (y : Space) (h : x-y ≠ 0) : Jet (fun x => ‖x-y‖) x (‖x-y‖⁻¹ • (x-y)) (2/‖x-y‖) := by
  have j : Jet (fun x => ‖x-y‖^2) x ((2:ℝ) • (x-y)) 6 := by
    refine ⟨fun _ => 2, fun k => ?_, by norm_num⟩
    --> k : Fin 3
    --> ⊢ D2 (fun t => (fun x => ‖x - y‖ ^ 2) (x + t • ee k)) 0 ((2 • (x - y)).ofLp k) ((fun x => 2) k)
    convert (D2.const (s := 0) (‖x-y‖^2)).add (D2.id.mul (D2.id.add (.const (2*(x-y) k)))) using 1
    --> ⊢ (fun t => (fun x => ‖x - y‖ ^ 2) (x + t • ee k)) = fun x_1 => ‖x - y‖ ^ 2 + x_1 * (x_1 + 2 * (x - y).ofLp k)
    · ext t; beta_reduce; rw [add_sub_right_comm, norm_add_sq_real]; simp [inner_smul_right, norm_smul]; /-> t : ℝ  ⊢ ‖x - y‖ ^ 2 + 2 * (t * (x.ofLp k - y.ofLp k)) + t ^ 2 = ‖x - y‖ ^ 2 + t * (t + 2 * (x.ofLp k - y.ofLp k)) -/ ring
    --> ⊢ (2 • (x - y)).ofLp k = 0 + (1 * (0 + 2 * (x - y).ofLp k) + 0 * (1 + 0))
    all_goals simp
  have p := norm_pos_iff.2 h
  --> p : 0 < ‖x - y‖
  convert j.comp (D2.sqrt p) using 1
  --> ⊢ (fun x => ‖x - y‖) = fun x => √(‖x - y‖ ^ 2)
  · simp
  --> ⊢ ‖x - y‖⁻¹ • (x - y) = (1 / (2 * ‖x - y‖)) • 2 • (x - y)
  · rw [smul_smul]; congr 1; /-> ⊢ ‖x - y‖⁻¹ = 1 / (2 * ‖x - y‖) * 2 -/ ring
  --> ⊢ 2 / ‖x - y‖ = -1 / (4 * ‖x - y‖ ^ 3) * inner ℝ (2 • (x - y)) (2 • (x - y)) + 1 / (2 * ‖x - y‖) * 6
  · simp [norm_smul]; field_simp; /-> ⊢ 2 ^ 2 * 4 = -2 ^ 3 + 4 * 6 -/ ring
lemma Jet.rad {g : ℝ → ℝ} {c : ℝ} (h : x ≠ 0) (j : D2 g ‖x‖ c d) : Jet (fun x => g ‖x‖) x ((c/‖x‖) • x) (d+2*c/‖x‖) := by
  have k := Jet.dist (x := x) 0 (by simpa); simp only [sub_zero] at k
  --> k : Jet (fun x => ‖x‖) x (‖x‖⁻¹ • x) (2 / ‖x‖)
  have p := norm_pos_iff.2 h
  --> p : 0 < ‖x‖
  convert k.comp j using 1
  --> ⊢ (c / ‖x‖) • x = c • ‖x‖⁻¹ • x
  · rw [smul_smul]; /-> ⊢ (c / ‖x‖) • x = (c * ‖x‖⁻¹) • x -/ rfl
  --> ⊢ d + 2 * c / ‖x‖ = d * inner ℝ (‖x‖⁻¹ • x) (‖x‖⁻¹ • x) + c * (2 / ‖x‖)
  · simp [norm_smul]; /-> ⊢ d + 2 * c / ‖x‖ = d * (‖x‖⁻¹ * ‖x‖) ^ 2 + c * (2 / ‖x‖) -/ field_simp
lemma Lap.add (h : Lap f x b) (j : Lap g x d) : Lap (fun x => f x+g x) x (b+d) := (h.choose_spec.add j.choose_spec).lap
lemma Lap.cm (h : Lap f x b) (c : ℝ) : Lap (fun x => c*f x) x (c*b) := by simpa using ((Jet.const c).mul h.choose_spec).lap
lemma Lap.sum {ι} (s : Finset ι) {f : ι → Space → ℝ} {b : ι → ℝ} (h : ∀ i, Lap (f i) x (b i)) : Lap (fun x => ∑ i ∈ s, f i x) x (∑ i ∈ s, b i) := by
  classical
  induction s using Finset.induction with
  --> ⊢ Lap (fun x => ∑ i ∈ ∅, f i x) x (∑ i ∈ ∅, b i)
  | empty => exact (Jet.const 0).lap
  --> a : ι;  ha : a ∉ s;  ih : Lap (fun x => ∑ i ∈ s, f i x) x (∑ i ∈ s, b i)
  --> ⊢ Lap (fun x => ∑ i ∈ insert a s, f i x) x (∑ i ∈ insert a s, b i)
  | insert a s ha ih => simpa [ha] using (h a).add ih
end
lemma Lap.eq {G : Space → ℝ} {y : Space} {l : ℝ} {x : E} (h : Lap G y l) (t : Dc 0 f) (u : U x) (A : Space → E)
    (e : ∀ (s : ℝ) v, G (y+s • v) = f (x+s • A v)) : lap A f x = l := by
  obtain ⟨_,b,h,rfl⟩ := h
  --> b : Fin 3 → ℝ;  h : ∀ (k : Fin 3), D2 (fun t => G (y + t • ee k)) 0 (w✝.ofLp k) (b k)
  --> ⊢ lap A f x = ∑ k, b k
  refine Finset.sum_congr rfl fun k _ => ?_
  --> k : Fin 3;  x✝ : k ∈ Finset.univ  ⊢ D (A (ee k)) (D (A (ee k)) f) x = b k
  obtain ⟨g,h,-,j⟩ := h k
  --> g : ℝ → ℝ;  h : ∀ᶠ (t : ℝ) in 𝓝 0, HasDerivAt (fun t => G (y + t • ee k)) (g t) t
  --> j : HasDerivAt g (b k) 0
  simp only [e] at h
  --> h : ∀ᶠ (t : ℝ) in 𝓝 0, HasDerivAt (fun t => f (x + t • A (ee k))) (g t) t
  generalize A (ee k) = v at *
  --> v : E;  h : ∀ᶠ (t : ℝ) in 𝓝 0, HasDerivAt (fun t => f (x + t • v)) (g t) t  ⊢ D v (D v f) x = b k
  have d (s : ℝ) : HasDerivAt (fun s : ℝ => x+s • v) v s := by simpa using ((hasDerivAt_id s).smul_const v).const_add x
  have u' : U (x+(0:ℝ) • v) := by simpa
  have := (((T.d t v).df u').hasFDerivAt.comp_hasDerivAt 0 (d 0)).unique (j.congr_of_eventuallyEq (by
    --> ⊢ (D v f ∘ fun s => x + s • v) =ᶠ[𝓝 0] g
    filter_upwards [h, (d 0).continuousAt.eventually u'.ev] with s h u
    --> s : ℝ;  h : HasDerivAt (fun t => f (x + t • v)) (g s) s;  u : U (x + s • v)
    --> ⊢ (D v f ∘ fun s => x + s • v) s = g s
    exact ((T.df t u).hasFDerivAt.comp_hasDerivAt s (d s)).unique h))
  --> this : (fderiv ℝ (D v f) (x + 0 • v)) v = b k
  simpa [D] using this
end Li
end
-- uses B
noncomputable section
open MeasureTheory Filter Topology Real
namespace Li
section
open ProbabilityTheory
variable {E : Type} [NormedAddCommGroup E] [InnerProductSpace ℝ E] [FiniteDimensional ℝ E] [MeasurableSpace E] [BorelSpace E]
lemma mom_meas (μ ν : Measure E) [IsFiniteMeasure μ] [IsFiniteMeasure ν]
    (a : Integrable (fun x => exp (‖x‖/16)) μ) (b : Integrable (fun x => exp (‖x‖/16)) ν)
    (h : ∀ v (n : ℕ), ∫ x, inner ℝ v x^n ∂μ = ∫ x, inner ℝ v x^n ∂ν) : μ = ν := by
  refine Measure.ext_of_charFun (funext fun v => ?_)
  --> v : E  ⊢ charFun μ v = charFun ν v
  let X := fun x => inner ℝ v x
  have z (μ : Measure E) (a : Integrable (fun x => exp (‖x‖/16)) μ) : 0 ∈ interior (integrableExpSet X μ) := by
    rw [mem_interior_iff_mem_nhds]
    --> ⊢ integrableExpSet X μ ∈ 𝓝 0
    filter_upwards [ContinuousAt.eventually_lt (x₀ := 0) (f := fun t : ℝ => |t| * ‖v‖) (g := fun _ => 1/16) (by fun_prop) (by fun_prop) (by simp)] with t ht
    --> t : ℝ;  ht : |t| * ‖v‖ < 1 / 16  ⊢ t ∈ integrableExpSet X μ
    refine a.mono' (Continuous.aestronglyMeasurable (by fun_prop)) (.of_forall fun x => ?_)
    --> x : E  ⊢ ‖rexp (t * X x)‖ ≤ rexp (‖x‖ / 16)
    simp [X]; refine (le_abs_self _).trans ?_; grw [abs_mul, abs_real_inner_le_norm]; /-> ⊢ |t| * (‖v‖ * ‖x‖) ≤ ‖x‖ / 16 -/ nlinarith [norm_nonneg x]
  have za := z μ a; have zb := z ν b
  --> za : 0 ∈ interior (integrableExpSet X μ);  zb : 0 ∈ interior (integrableExpSet X ν)
  let S : Set ℂ := {z | z.re = 0}
  have A : AnalyticOnNhd ℂ (complexMGF X μ) S := analyticOnNhd_complexMGF.mono fun z h => by simp_all [S]
  have B : AnalyticOnNhd ℂ (complexMGF X ν) S := analyticOnNhd_complexMGF.mono fun z h => by simp_all [S]
  have e n : iteratedDeriv n (complexMGF X μ) 0 = iteratedDeriv n (complexMGF X ν) 0 := by
    rw [iteratedDeriv_complexMGF za, iteratedDeriv_complexMGF zb]
    --> ⊢ ∫ (x : E), (fun ω => ↑(X ω) ^ n * Complex.exp (0 * ↑(X ω))) x ∂μ = ∫ (x : E), (fun ω => ↑(X ω) ^ n * Complex.exp (0 * ↑(X ω))) x ∂ν
    simp only [zero_mul, Complex.exp_zero, mul_one, ← Complex.ofReal_pow, integral_complex_ofReal, X, h]
  have p := (A 0 rfl).hasFPowerSeriesAt.eventually_hasSum_sub
  --> p : ∀ᶠ (y : ℂ) in 𝓝 0, HasSum (fun n => (FormalMultilinearSeries.ofScalars ℂ (fun n => iteratedDeriv n (complexMGF X μ) 0 / ↑n.factorial) n) fun x => y - 0) (complexMGF X μ y)
  have q := (B 0 rfl).hasFPowerSeriesAt.eventually_hasSum_sub
  --> q : ∀ᶠ (y : ℂ) in 𝓝 0, HasSum (fun n => (FormalMultilinearSeries.ofScalars ℂ (fun n => iteratedDeriv n (complexMGF X ν) 0 / ↑n.factorial) n) fun x => y - 0) (complexMGF X ν y)
  simp only [e] at p
  --> p : ∀ᶠ (y : ℂ) in 𝓝 0, HasSum (fun n => (FormalMultilinearSeries.ofScalars ℂ (fun n => iteratedDeriv n (complexMGF X ν) 0 / ↑n.factorial) n) fun x => y - 0) (complexMGF X μ y)
  have := A.eqOn_of_preconnected_of_eventuallyEq B ((convex_singleton (0:ℝ)).linear_preimage Complex.reLm).isPreconnected (z₀ := 0) rfl
    ((p.and q).mono fun _ k => k.1.unique k.2) (x := Complex.I) rfl
  --> this : complexMGF X μ Complex.I = complexMGF X ν Complex.I
  simpa [complexMGF, charFun_apply, X, mul_comm, real_inner_comm] using this
lemma mom_fun (μ : Measure E) (f : E → ℝ) (m : Measurable f) (a : Integrable (fun x => f x*exp (‖x‖/16)) μ)
    (i : ∀ v (n : ℕ), Integrable (fun x => f x*inner ℝ v x^n) μ) (h : ∀ v (n : ℕ), ∫ x, f x*inner ℝ v x^n ∂μ = 0) : f =ᵐ[μ] 0 := by
  have I : Integrable f μ := by simpa using i 0 0
  have := isFiniteMeasure_withDensity_ofReal I.2
  --> this : IsFiniteMeasure (μ.withDensity fun x => ENNReal.ofReal (f x))
  have := isFiniteMeasure_withDensity_ofReal I.neg.2
  --> this : IsFiniteMeasure (μ.withDensity fun x => ENNReal.ofReal ((-f) x))
  have k {f g : E → ℝ} (m : Measurable f) (c : Continuous g) (a : Integrable (fun x => f x*g x) μ) : Integrable (fun x => (f x).toNNReal • g x) μ :=
    a.mono (Measurable.aestronglyMeasurable (by fun_prop)) (.of_forall fun x => by simp [NNReal.smul_def]; gcongr 1; grind)
  have := mom_meas (μ.withDensity fun x => .ofReal (f x)) (μ.withDensity fun x => .ofReal ((-f) x))
    ((integrable_withDensity_iff_integrable_smul m.real_toNNReal).2 (k m (by fun_prop) a))
    ((integrable_withDensity_iff_integrable_smul m.neg.real_toNNReal).2 (k m.neg (by fun_prop) (by simpa using a))) fun v n => by
      --> v : E;  n : ℕ
      --> ⊢ (∫ (x : E), inner ℝ v x ^ n ∂μ.withDensity fun x => ENNReal.ofReal (f x)) = ∫ (x : E), inner ℝ v x ^ n ∂μ.withDensity fun x => ENNReal.ofReal ((-f) x)
      erw [integral_withDensity_eq_integral_smul m.real_toNNReal, integral_withDensity_eq_integral_smul m.neg.real_toNNReal]
      --> ⊢ ∫ (x : E), (f x).toNNReal • inner ℝ v x ^ n ∂μ = ∫ (x : E), ((-f) x).toNNReal • inner ℝ v x ^ n ∂μ
      rw [← sub_eq_zero, ← integral_sub (k m (by fun_prop) (i v n)) (k m.neg (by fun_prop) (by simpa using i v n)), ← h v n]
      --> ⊢ ∫ (a : E), (f a).toNNReal • inner ℝ v a ^ n - ((-f) a).toNNReal • inner ℝ v a ^ n ∂μ = ∫ (x : E), f x * inner ℝ v x ^ n ∂μ
      congr 1; ext x; /-> x : E  ⊢ (f x).toNNReal • inner ℝ v x ^ n - ((-f) x).toNNReal • inner ℝ v x ^ n = f x * inner ℝ v x ^ n -/ simp [NNReal.smul_def, ← sub_mul]
  --> this : (μ.withDensity fun x => ENNReal.ofReal (f x)) = μ.withDensity fun x => ENNReal.ofReal ((-f) x)
  rw [withDensity_eq_iff (by fun_prop) (by fun_prop) I.lintegral_lt_top.ne] at this
  --> this : (fun x => ENNReal.ofReal (f x)) =ᵐ[μ] fun x => ENNReal.ofReal ((-f) x)
  filter_upwards [this] with x h
  --> x : E;  h : ENNReal.ofReal (f x) = ENNReal.ofReal ((-f) x)  ⊢ f x = 0 x
  have := congr(ENNReal.toReal $h); simp [ENNReal.toReal_ofReal'] at this ⊢; /-> this : max (f x) 0 = max (-f x) 0  ⊢ f x = 0 -/ grind
end
instance : Geo Space := ⟨Unit, fun _ => .id ℝ _, fun _ => Function.surjective_id⟩
lemma lr : Len fun x : Space => ‖x‖ := len (E := Space) ()
lemma U.ne {x : Space} (u : U x) : x ≠ 0 := u ()
lemma U.p {x : Space} (u : U x) : 0 < ‖x‖ := u.pos ()
lemma tex {c : ℝ} (h : 1/4 ≤ c) : Dc 0 fun x : Space => exp (-(c*‖x‖)) := (lr.t.cm c).exp.rt fun x => by nlinarith [norm_nonneg x]
lemma tin (v : Space) : T 0 0 fun x => inner ℝ v x := T.lin (innerSL ℝ v)
abbrev M1 := DD Space
abbrev H1 := Lp ℝ 2 (volume : Measure Space)
def cc := pot _ lr.inv
def kk (κ : ℝ) : M1 →ₗ[ℝ] M1 →ₗ[ℝ] ℝ := kin id+κ^2 • nn
lemma kkc (κ f g) : kk κ f g = kk κ g f := by simp [kk, kinc _ f, nn, potc _ _ f]
lemma kin0 (f : M1) : 0 ≤ kin id f f := by rw [kin_eq]; /-> ⊢ 0 ≤ ∑ k, ip (D (id (ee k)) ↑f) (D (id (ee k)) ↑f) -/ exact Finset.sum_nonneg fun _ _ => ip0 _
lemma kk0 (κ f) : 0 ≤ kk κ f f := by have := kin0 f; have := ip0 f.1; simp [kk, nn_eq]; /-> this✝ : 0 ≤ ((kin id) f) f;  this : 0 ≤ ip ↑f ↑f  ⊢ 0 ≤ ((kin id) f) f + κ ^ 2 * ip ↑f ↑f -/ positivity
lemma kk_lap {κ : ℝ} {f g : M1} (h : ∀ x, U x → Lap f.1 x (κ^2*f.1 x-g.1 x/‖x‖)) (p : M1) : kk κ p f = cc p g := by
  simp only [kk, LinearMap.add_apply, LinearMap.smul_apply, kin_lap, nn_eq, ip, cc, pot_eq, smul_eq_mul]
  --> ⊢ (-∫ (x : Space), ↑p x * lap id (↑f) x) + κ ^ 2 * ∫ (x : Space), ↑p x * ↑f x = ∫ (x : Space), ‖x‖⁻¹ * (↑p x * ↑g x)
  rw [neg_add_eq_sub, ← integral_const_mul, ← integral_sub (((dd p).ii (dd f)).const_mul _) ((dd p).ii ((dd f).lap _))]
  --> ⊢ ∫ (a : Space), κ ^ 2 * (↑p a * ↑f a) - ↑p a * lap id (↑f) a = ∫ (x : Space), ‖x‖⁻¹ * (↑p x * ↑g x)
  exact intU fun x u => by rw [(h x u).eq (dd f) u id (fun _ _ => rfl)]; /-> x : Space;  u : U x  ⊢ κ ^ 2 * (↑p x * ↑f x) - ↑p x * (κ ^ 2 * ↑f x - ↑g x / ‖x‖) = ‖x‖⁻¹ * (↑p x * ↑g x) -/ ring
lemma jl2 {f : Space → ℝ} (h : Dc 0 f) : MemLp (fun x => f x/√‖x‖) 2 :=
  (memLp_two_iff_integrable_sq ((T.ms h).aemeasurable.div (by fun_prop)).aestronglyMeasurable).2 <| by
    --> ⊢ Integrable (fun x => (f / fun x => √‖x‖) x ^ 2) volume
    convert ((T.mm h h).ml lr.inv).int using 2; simp [div_pow]; /-> x✝ : Space  ⊢ f x✝ ^ 2 / ‖x✝‖ = f x✝ * f x✝ * ‖x✝‖⁻¹ -/ ring
def JJ : M1 →ₗ[ℝ] H1 where
  toFun f := (jl2 (dd f)).toLp
  map_add' f g := by rw [← MemLp.toLp_add]; congr 1; ext; /-> x✝ : Space  ⊢ ↑(f + g) x✝ / √‖x✝‖ = ((fun x => ↑f x / √‖x‖) + fun x => ↑g x / √‖x‖) x✝ -/ simp [add_div]
  map_smul' c f := by rw [← MemLp.toLp_const_smul]; congr 1; ext; /-> x✝ : Space  ⊢ ↑(c • f) x✝ / √‖x✝‖ = ((RingHom.id ℝ) c • fun x => ↑f x / √‖x‖) x✝ -/ simp [mul_div_assoc]
lemma inn_lp {X : Type} [MeasureSpace X] {f g : X → ℝ} (a : MemLp f 2) (b : MemLp g 2) : inner ℝ a.toLp b.toLp = ∫ x, f x*g x := …  -- left out, as it's much like another proof
lemma JJi (f g : M1) : inner ℝ (JJ f) (JJ g) = cc f g :=
  (inn_lp (jl2 (dd f)) (jl2 (dd g))).trans (intU fun x _ => by rw [div_mul_div_comm, mul_self_sqrt (norm_nonneg _)]; /-> ⊢ ↑f x * ↑g x / ‖x‖ = (fun x => ‖x‖⁻¹) x * (↑f x * ↑g x) -/ ring)
abbrev Ka := {κ : ℝ // 1/4 ≤ κ}
variable (κ : Ka)
lemma kpos : 0 < κ.1 := by linarith [κ.2]
def mo (v : Space) (m a : ℕ) : M1 := ⟨fun x => inner ℝ v x^m*(‖x‖^a*exp (-(κ.1*‖x‖))), ((tin v).pow m).lm ((lr.t.pow a).lm (tex κ.2))⟩
lemma D2.pw (n : ℕ) {s : ℝ} : D2 (·^n) s (n*s^(n-1)) (n*((n-1 : ℕ)*s^(n-2))) :=
  ⟨_, .of_forall (hasDerivAt_pow n), rfl, (hasDerivAt_pow _ s).const_mul _⟩
lemma mo_eq (v m a p) : kk κ p (mo κ v m a) = cc p ((2*κ.1*((m+a : ℕ)+1)) • mo κ v m a-((a*(a+1+2*m) : ℝ) • mo κ v m (a-1)+(m*(m-1 : ℕ)*‖v‖^2 : ℝ) • mo κ v (m-2) (a+1))) := by
  refine kk_lap (fun x u => (((Jet.inn v).comp (D2.pw m)).mul (Jet.rad u.ne ((D2.pow a u.p.ne').mul (D2.ex κ.1)))).lap.cg (fun _ => rfl) ?_) p
  --> x : Space;  u : U x  ⊢ (long)
  have := u.p
  --> this : 0 < ‖x‖  ⊢ (long)
  rcases m with _|m <;> rcases a with _|a <;> simp [mo, inner_smul_left, inner_smul_right, pow_succ] <;> field_simp <;> ring
def Eg (n : ℕ) : Submodule ℝ M1 := LinearMap.ker ((kk κ).flip-(2*κ.1*(n+1)) • cc.flip)
lemma mEg {κ n f} : f ∈ Eg κ n ↔ ∀ p, kk κ p f = 2*κ.1*(n+1)*cc p f := by simp [Eg, LinearMap.ext_iff, sub_eq_zero]
def moP : Space →ₗ[ℝ] M1 where
  toFun v := mo κ v 1 0
  map_add' v w := by ext; /-> ⊢ ↑(mo κ (v + w) 1 0) x✝ = ↑(mo κ v 1 0 + mo κ w 1 0) x✝ -/ simp [mo, inner_add_left, add_mul]
  map_smul' c v := by ext; /-> ⊢ ↑(mo κ (c • v) 1 0) x✝ = ↑((RingHom.id ℝ) c • mo κ v 1 0) x✝ -/ simp [mo, inner_smul_left, mul_assoc]
def s1 := mo κ 0 0 0
def s2 := s1 κ-κ.1 • mo κ 0 0 1
def Ew : ℕ → Submodule ℝ M1
 | 0 => ℝ ∙ s1 κ
 | 1 => (ℝ ∙ s2 κ) ⊔ LinearMap.range (moP κ)
 | n+2 => Eg κ (n+2)
lemma s1E : s1 κ ∈ Eg κ 0 := by simp [mEg, s1, mo_eq, -Subtype.forall]
lemma s2E : s2 κ ∈ Eg κ 1 := mEg.2 fun p => by simp [s2, s1, mo_eq]; /-> ⊢ 2 * ↑κ * (cc p) (mo κ 0 0 0) - ↑κ * (2 * ↑κ * (1 + 1) * (cc p) (mo κ 0 0 1) - (1 + 1) * (cc p) (mo κ 0 0 0)) = 2 * ↑κ * (1 + 1) * ((cc p) (mo κ 0 0 0) - ↑κ * (cc p) (mo κ 0 0 1)) -/ ring
lemma pE (v) : moP κ v ∈ Eg κ 1 := mEg.2 fun p => by simp [moP, mo_eq]
lemma Ew_le : ∀ n, Ew κ n ≤ Eg κ n
 | 0 => by simp [Ew, s1E]
 | 1 => sup_le (by simp [s2E]) (by rintro _ ⟨v,rfl⟩; /-> v : Space  ⊢ (moP κ) v ∈ Eg κ 1 -/ exact pE κ v)
 | n+2 => le_rfl
def Vn (n : ℕ) := ⨆ i : Fin n, Ew κ i
lemma mVn {κ n f} (i) (l : i < n) (h : f ∈ Ew κ i) : f ∈ Vn κ n := Submodule.mem_iSup_of_mem (⟨i,l⟩ : Fin n) h
lemma Vn_mono : Monotone (Vn κ) := fun a b h => iSup_le fun i f k => mVn i (by omega) k
lemma mo_mem (v n) : ∀ m a, m+a < n → mo κ v m a ∈ Vn κ n := by
  have kp := kpos κ
  --> kp : 0 < ↑κ
  induction n with
  --> ⊢ ∀ (m a : ℕ), m + a < 0 → mo κ v m a ∈ Vn κ 0
  | zero => simp
  | succ n ih =>
    --> ih : ∀ (m a : ℕ), m + a < n → mo κ v m a ∈ Vn κ n
    --> ⊢ ∀ (m a : ℕ), m + a < n + 1 → mo κ v m a ∈ Vn κ (n + 1)
    intro m a l
    --> m a : ℕ;  l : m + a < n + 1
    rcases Nat.lt_succ_iff_lt_or_eq.1 l with l | e
    --> l : m + a < n
    · exact Vn_mono κ (by simp) (ih m a l)
    --> e : m + a = n
    by_cases h : n < 2
    --> h : n < 2
    · have z : s1 κ ∈ Vn κ (n+1) := mVn 0 (by simp) (Submodule.mem_span_singleton_self _)
      obtain ⟨rfl,rfl⟩ | ⟨rfl,rfl⟩ | ⟨rfl,rfl⟩ : (m=0 ∧ a=0) ∨ (m=1 ∧ a=0) ∨ (m=0 ∧ a=1) := by omega
      --> ⊢ mo κ v 0 0 ∈ Vn κ (n + 1)
      · exact z
      --> ⊢ mo κ v 1 0 ∈ Vn κ (n + 1)
      · exact mVn 1 l (Submodule.mem_sup_right ⟨v,rfl⟩)
      --> ⊢ mo κ v 0 1 ∈ Vn κ (n + 1)
      · have := sub_mem z (mVn 1 l (Submodule.mem_sup_left (Submodule.mem_span_singleton_self _)))
        --> this : s1 κ - s2 κ ∈ Vn κ (n + 1)
        rwa [s2, sub_sub_cancel, Submodule.smul_mem_iff _ kp.ne'] at this
    --> h : ¬n < 2
    have S (g) (h : g ∈ Vn κ n) : ∃ f ∈ Vn κ n, ∀ p, kk κ p f = 2*κ.1*(n+1)*cc p f+cc p g := by
      induction h using Submodule.iSup_induction' with
      | mem i g h =>
        --> i : Fin n;  h : g ∈ Ew κ ↑i
        have : (i:ℝ)-n ≠ 0 := sub_ne_zero.2 (mod_cast i.2.ne)
        refine ⟨(2*κ.1*(i-n))⁻¹ • g, Submodule.smul_mem _ _ (mVn i i.2 h), fun p => ?_⟩
        --> p : ↥M1
        --> ⊢ ((kk ↑κ) p) ((2 * ↑κ * (↑↑i - ↑n))⁻¹ • g) = 2 * ↑κ * (↑n + 1) * (cc p) ((2 * ↑κ * (↑↑i - ↑n))⁻¹ • g) + (cc p) g
        simp [mEg.1 (Ew_le κ i h)]; field_simp; /-> ⊢ (↑↑i + 1) * (cc p) g = (cc p) g * (↑n + 1 + (↑↑i - ↑n)) -/ ring
      --> h : ¬n < 2  ⊢ ∃ f ∈ Vn κ n, ∀ (p : ↥M1), ((kk ↑κ) p) f = 2 * ↑κ * (↑n + 1) * (cc p) f + (cc p) 0
      | zero => exact ⟨0,by simp⟩
      | add _ _ _ _ a b =>
        --> l : m + a✝ < n + 1;  e : m + a✝ = n;  h : ¬n < 2;  hx✝ : x✝ ∈ ⨆ i, Ew κ ↑i;  hy✝ : y✝ ∈ ⨆ i, Ew κ ↑i
        --> a : ∃ f ∈ Vn κ n, ∀ (p : ↥M1), ((kk ↑κ) p) f = 2 * ↑κ * (↑n + 1) * (cc p) f + (cc p) x✝
        --> b : ∃ f ∈ Vn κ n, ∀ (p : ↥M1), ((kk ↑κ) p) f = 2 * ↑κ * (↑n + 1) * (cc p) f + (cc p) y✝
        --> ⊢ ∃ f ∈ Vn κ n, ∀ (p : ↥M1), ((kk ↑κ) p) f = 2 * ↑κ * (↑n + 1) * (cc p) f + (cc p) (x✝ + y✝)
        obtain ⟨f,a,A⟩ := a; obtain ⟨g,b,B⟩ := b
        --> f : ↥M1;  a : f ∈ Vn κ n;  A : ∀ (p : ↥M1), ((kk ↑κ) p) f = 2 * ↑κ * (↑n + 1) * (cc p) f + (cc p) x✝
        --> b : g ∈ Vn κ n;  B : ∀ (p : ↥M1), ((kk ↑κ) p) g = 2 * ↑κ * (↑n + 1) * (cc p) g + (cc p) y✝
        exact ⟨f+g, add_mem a b, fun p => by simp [A,B]; /-> p : ↥M1  ⊢ 2 * ↑κ * (↑n + 1) * (cc p) f + (cc p) x✝ + (2 * ↑κ * (↑n + 1) * (cc p) g + (cc p) y✝) = 2 * ↑κ * (↑n + 1) * ((cc p) f + (cc p) g) + ((cc p) x✝ + (cc p) y✝) -/ ring⟩
    obtain ⟨f,hf,F⟩ := S ((a*(a+1+2*m) : ℝ) • mo κ v m (a-1)+(m*(m-1 : ℕ)*‖v‖^2 : ℝ) • mo κ v (m-2) (a+1)) (add_mem
      (by rcases a with _|a; simp; /-> l : m + (a + 1) < n + 1;  e : m + (a + 1) = n  ⊢ (↑(a + 1) * (↑(a + 1) + 1 + 2 * ↑m)) • mo κ v m (a + 1 - 1) ∈ Vn κ n -/ exact Submodule.smul_mem _ _ (ih _ _ (by omega)))
      (by rcases m with _|_|m; simp; simp; /-> l : m + 1 + 1 + a < n + 1;  e : m + 1 + 1 + a = n  ⊢ (↑(m + 1 + 1) * ↑(m + 1 + 1 - 1) * ‖v‖ ^ 2) • mo κ v (m + 1 + 1 - 2) (a + 1) ∈ Vn κ n -/ exact Submodule.smul_mem _ _ (ih _ _ (by omega))))
    --> f : ↥M1;  hf : f ∈ Vn κ n
    --> F : ∀ (p : ↥M1), ((kk ↑κ) p) f = 2 * ↑κ * (↑n + 1) * (cc p) f + (cc p) ((↑a * (↑a + 1 + 2 * ↑m)) • mo κ v m (a - 1) + (↑m * ↑(m - 1) * ‖v‖ ^ 2) • mo κ v (m - 2) (a + 1))
    refine (Submodule.add_mem_iff_left _ (Vn_mono κ n.le_succ hf)).1 (mVn n (by simp) ?_)
    --> ⊢ mo κ v m a + f ∈ Ew κ n
    rw [show Ew κ n = Eg κ n by rcases n with _|_|n; omega; omega; rfl, mEg]
    --> ⊢ ∀ (p : ↥M1), ((kk ↑κ) p) (mo κ v m a + f) = 2 * ↑κ * (↑n + 1) * (cc p) (mo κ v m a + f)
    intro p; rw [map_add, F, mo_eq, e, map_sub, map_smul]; simp; /-> p : ↥M1  ⊢ 2 * ↑κ * (↑n + 1) * (cc p) (mo κ v m a) + 2 * ↑κ * (↑n + 1) * (cc p) f = 2 * ↑κ * (↑n + 1) * ((cc p) (mo κ v m a) + (cc p) f) -/ ring
lemma dens : Dense (((⨆ n, Ew κ n).map JJ : Submodule ℝ H1) : Set H1) := by
  rw [Submodule.dense_iff_topologicalClosure_eq_top, Submodule.topologicalClosure_eq_top_iff, Submodule.eq_bot_iff]
  --> ⊢ ∀ x ∈ (Submodule.map JJ (⨆ n, Ew κ n))ᗮ, x = 0
  intro g h
  --> g : ↥H1;  h : g ∈ (Submodule.map JJ (⨆ n, Ew κ n))ᗮ  ⊢ g = 0
  have m := (Lp.stronglyMeasurable g).measurable
  --> m : Measurable ↑↑g
  have k := κ.2
  --> k : 1 / 4 ≤ ↑κ
  have := mom_fun volume (fun x => g x*(exp (-(κ.1*‖x‖))/√‖x‖)) (by fun_prop) ?_ (fun v n => ?_) fun v n => ?_
  --> this : (fun x => ↑↑g x * (rexp (-(↑κ * ‖x‖)) / √‖x‖)) =ᵐ[volume] 0
  · rw [Lp.eq_zero_iff_ae_eq_zero]; filter_upwards [this, aeU (E := Space)] with x h u; /-> x : Space;  h : ↑↑g x * (rexp (-(↑κ * ‖x‖)) / √‖x‖) = 0 x;  u : U x  ⊢ ↑↑g x = 0 x -/ simpa [u.ne] using h
  --> ⊢ Integrable (fun x => ↑↑g x * (rexp (-(↑κ * ‖x‖)) / √‖x‖) * rexp (‖x‖ / 16)) volume
  · have : MemLp (fun x : Space => exp (-(κ.1*‖x‖))/√‖x‖*exp (‖x‖/16)) 2 := by
      rw [memLp_two_iff_integrable_sq (Measurable.aestronglyMeasurable (by fun_prop))]
      --> ⊢ Integrable (fun x => (rexp (-(↑κ * ‖x‖)) / √‖x‖ * rexp (‖x‖ / 16)) ^ 2) volume
      convert (lr.inv.lm (tex (c := 2*κ.1-1/8) (by linarith))).int using 2
      --> x✝ : Space
      --> ⊢ (rexp (-(↑κ * ‖x✝‖)) / √‖x✝‖ * rexp (‖x✝‖ / 16)) ^ 2 = ‖x✝‖⁻¹ * rexp (-((2 * ↑κ - 1 / 8) * ‖x✝‖))
      simp only [div_mul_eq_mul_div, div_pow, sq_sqrt (norm_nonneg _), ← exp_add, ← exp_nat_mul]; /-> ⊢ rexp (↑2 * (-(↑κ * ‖x✝‖) + ‖x✝‖ / 16)) / ‖x✝‖ = ‖x✝‖⁻¹ * rexp (-((2 * ↑κ - 1 / 8) * ‖x✝‖)) -/ ring_nf
    simp only [mul_assoc]; /-> ⊢ Integrable (fun x => ↑↑g x * (rexp (-(↑κ * ‖x‖)) / √‖x‖ * rexp (‖x‖ / 16))) volume -/ exact (Lp.memLp g).integrable_mul this
  --> v : Space;  n : ℕ
  --> ⊢ Integrable (fun x => ↑↑g x * (rexp (-(↑κ * ‖x‖)) / √‖x‖) * inner ℝ v x ^ n) volume
  · exact ((Lp.memLp g).integrable_mul (jl2 (dd (mo κ v n 0)))).congr (.of_forall fun x => by simp [mo]; /-> x : Space  ⊢ ↑↑g x * (inner ℝ v x ^ n * rexp (-(↑κ * ‖x‖)) / √‖x‖) = ↑↑g x * (rexp (-(↑κ * ‖x‖)) / √‖x‖) * inner ℝ v x ^ n -/ ring)
  --> v : Space;  n : ℕ  ⊢ ∫ (x : Space), ↑↑g x * (rexp (-(↑κ * ‖x‖)) / √‖x‖) * inner ℝ v x ^ n = 0
  · rw [← h _ ⟨_, (iSup_le fun i => le_iSup (Ew κ) i.1 : Vn κ (n+1) ≤ _) (mo_mem κ v (n+1) n 0 (by simp)), rfl⟩]
    --> ⊢ ∫ (x : Space), ↑↑g x * (rexp (-(↑κ * ‖x‖)) / √‖x‖) * inner ℝ v x ^ n = inner ℝ (JJ (mo κ v n 0)) g
    have := inn_lp (jl2 (dd (mo κ v n 0))) (Lp.memLp g); rw [Lp.toLp_coeFn] at this
    --> this : inner ℝ (MemLp.toLp (fun x => ↑(mo κ v n 0) x / √‖x‖) ⋯) g = ∫ (x : Space), ↑(mo κ v n 0) x / √‖x‖ * ↑↑g x
    exact .trans (intU fun x _ => by simp [mo]; ring) this.symm
lemma dind {P : H1 → Prop} (c : IsClosed {x | P x}) (h : ∀ (s : Finset ℕ) (p : ℕ → M1), (∀ n, p n ∈ Ew κ n) → P (∑ n ∈ s, JJ (p n))) (x) : P x := by
  refine (dens κ).induction ?_ c x
  --> ⊢ ∀ x ∈ ↑(Submodule.map JJ (⨆ n, Ew κ n)), P x
  rintro _ ⟨f,m,rfl⟩
  --> f : ↥M1;  m : f ∈ ↑(⨆ n, Ew κ n)  ⊢ P (JJ f)
  obtain ⟨p,a,rfl⟩ := (Submodule.mem_iSup_iff_exists_finsupp _ _).1 m
  --> p : ℕ →₀ ↥M1;  a : ∀ (i : ℕ), p i ∈ Ew κ i;  m : (p.sum fun _i xi => xi) ∈ ↑(⨆ n, Ew κ n)
  --> ⊢ P (JJ (p.sum fun _i xi => xi))
  simpa [Finsupp.sum] using h p.support p a
lemma ccc (f g) : cc f g = cc g f := potc _ _ _ _
lemma cc0 (f) : 0 ≤ cc f f := by rw [← JJi]; /-> ⊢ 0 ≤ inner ℝ (JJ f) (JJ f) -/ exact real_inner_self_nonneg
lemma Eg_orth {κ n m f g} (a : f ∈ Eg κ n) (b : g ∈ Eg κ m) (h : n ≠ m) : cc f g = 0 := by
  have := mEg.1 a g; rw [kkc, mEg.1 b, ccc g] at this
  --> this : 2 * ↑κ * (↑m + 1) * (cc f) g = 2 * ↑κ * (↑n + 1) * (cc f) g
  simpa [(kpos κ).ne', h.symm] using this
lemma orth_sum {κ} {p : ℕ → M1} (h : ∀ n, p n ∈ Ew κ n) (s : Finset ℕ) (a b : ℕ → ℝ) :
    cc (∑ n ∈ s, a n • p n) (∑ n ∈ s, b n • p n) = ∑ n ∈ s, a n*b n*cc (p n) (p n) := by
  rw [map_sum]; refine Finset.sum_congr rfl fun n hn => ?_
  --> n : ℕ;  hn : n ∈ s  ⊢ (cc (∑ n ∈ s, a n • p n)) (b n • p n) = a n * b n * (cc (p n)) (p n)
  rw [map_sum, LinearMap.sum_apply, Finset.sum_eq_single_of_mem n hn]
  --> ⊢ (cc (a n • p n)) (b n • p n) = a n * b n * (cc (p n)) (p n)
  · simp; /-> ⊢ b n * (a n * (cc (p n)) (p n)) = a n * b n * (cc (p n)) (p n) -/ ring
  --> ⊢ ∀ b_1 ∈ s, b_1 ≠ n → (cc (a b_1 • p b_1)) (b n • p n) = 0
  · intro m _ k; /-> m : ℕ;  a✝ : m ∈ s;  k : m ≠ n  ⊢ (cc (a m • p m)) (b n • p n) = 0 -/ simp [Eg_orth (Ew_le κ _ (h m)) (Ew_le κ _ (h n)) k]
lemma orth_nrm {κ} {p : ℕ → M1} (h : ∀ n, p n ∈ Ew κ n) (s : Finset ℕ) : ‖∑ n ∈ s, JJ (p n)‖^2 = ∑ n ∈ s, cc (p n) (p n) := by
  rw [← map_sum, ← real_inner_self_eq_norm_sq, JJi]; /-> ⊢ (cc (∑ x ∈ s, p x)) (∑ x ∈ s, p x) = ∑ n ∈ s, (cc (p n)) (p n) -/ simpa only [one_smul, one_mul] using orth_sum h s (fun _ => 1) (fun _ => 1)
lemma sturm (N : ℕ) (f : M1) (o : ∀ n < N, ∀ p ∈ Ew κ n, cc f p = 0) : 2*κ.1*(N+1)*cc f f ≤ kk κ f f := by
  have kp := kpos κ
  --> kp : 0 < ↑κ
  have := dind κ (P := fun x => 2*κ.1*(N+1)*(2*inner ℝ (JJ f) x-‖x‖^2) ≤ kk κ f f) (isClosed_le (by fun_prop) (by fun_prop)) ?_ (JJ f)
  --> this : 2 * ↑κ * (↑N + 1) * (2 * inner ℝ (JJ f) (JJ f) - ‖JJ f‖ ^ 2) ≤ ((kk ↑κ) f) f
  · rw [← real_inner_self_eq_norm_sq, JJi] at this; /-> this : 2 * ↑κ * (↑N + 1) * (2 * (cc f) f - (cc f) f) ≤ ((kk ↑κ) f) f -/ linarith
  --> ⊢ ∀ (s : Finset ℕ) (p : ℕ → ↥M1), (∀ (n : ℕ), p n ∈ Ew κ n) → 2 * ↑κ * (↑N + 1) * (2 * inner ℝ (JJ f) (∑ n ∈ s, JJ (p n)) - ‖∑ n ∈ s, JJ (p n)‖ ^ 2) ≤ ((kk ↑κ) f) f
  intro s p h
  --> s : Finset ℕ;  p : ℕ → ↥M1;  h : ∀ (n : ℕ), p n ∈ Ew κ n
  let a (n : ℕ) : ℝ := if n < N then 0 else (N+1)/(n+1)
  have e g : kk κ g (∑ n ∈ s, a n • p n) = cc g (∑ n ∈ s, (a n*(2*κ.1*(n+1))) • p n) := by
    simp [mEg.1 (Ew_le κ _ (h _)), mul_assoc]
  have := kk0 κ (f-∑ n ∈ s, a n • p n)
  --> this : 0 ≤ ((kk ↑κ) (f - ∑ n ∈ s, a n • p n)) (f - ∑ n ∈ s, a n • p n)
  simp only [map_sub, LinearMap.sub_apply] at this
  --> this : 0 ≤ ((kk ↑κ) f) f - ((kk ↑κ) (∑ n ∈ s, a n • p n)) f - (((kk ↑κ) f) (∑ n ∈ s, a n • p n) - ((kk ↑κ) (∑ n ∈ s, a n • p n)) (∑ n ∈ s, a n • p n))
  rw [kkc κ (∑ n ∈ s, _) f, e, e, orth_sum h] at this
  --> this : 0 ≤ ((kk ↑κ) f) f - (cc f) (∑ n ∈ s, (a n * (2 * ↑κ * (↑n + 1))) • p n) - ((cc f) (∑ n ∈ s, (a n * (2 * ↑κ * (↑n + 1))) • p n) - ∑ n ∈ s, a n * (a n * (2 * ↑κ * (↑n + 1))) * (cc (p n)) (p n))
  refine le_trans (b := 2*cc f (∑ n ∈ s, (a n*(2*κ.1*(n+1))) • p n)-∑ n ∈ s, a n*(a n*(2*κ.1*(n+1)))*cc (p n) (p n)) ?_ (by linarith)
  --> ⊢ … ≤ 2 * (cc f) (∑ n ∈ s, (a n * (2 * ↑κ * (↑n + 1))) • p n) - ∑ n ∈ s, a n * (a n * (2 * ↑κ * (↑n + 1))) * (cc (p n)) (p n)
  simp only [orth_nrm h, inner_sum, JJi, map_sum, Finset.mul_sum, ← Finset.sum_sub_distrib, map_smul, smul_eq_mul]
  --> ⊢ ∑ i ∈ s, 2 * ↑κ * (↑N + 1) * (2 * (cc f) (p i) - (cc (p i)) (p i)) ≤ ∑ x ∈ s, (2 * (a x * (2 * ↑κ * (↑x + 1)) * (cc f) (p x)) - a x * (a x * (2 * ↑κ * (↑x + 1))) * (cc (p x)) (p x))
  refine Finset.sum_le_sum fun n _ => ?_
  --> n : ℕ;  x✝ : n ∈ s
  --> ⊢ 2 * ↑κ * (↑N + 1) * (2 * (cc f) (p n) - (cc (p n)) (p n)) ≤ 2 * (a n * (2 * ↑κ * (↑n + 1)) * (cc f) (p n)) - a n * (a n * (2 * ↑κ * (↑n + 1))) * (cc (p n)) (p n)
  have := cc0 (p n)
  --> this : 0 ≤ (cc (p n)) (p n)
  by_cases l : n < N
  --> l : n < N
  · simp [a,l,o n l _ (h n)]; /-> ⊢ 0 ≤ 2 * ↑κ * (↑N + 1) * (cc (p n)) (p n) -/ positivity
  --> l : ¬n < N
  · have : (N:ℝ) ≤ n := mod_cast not_lt.1 l
    simp only [a,l,if_false]; field_simp; /-> ⊢ (2 * (cc f) (p n) - (cc (p n)) (p n)) * (↑n + 1) ≤ 2 * (cc f) (p n) * (↑n + 1) - (↑N + 1) * (cc (p n)) (p n) -/ nlinarith
lemma cross {g r t : H1} (C : ℝ) (C0 : 0 ≤ C) (h : ∀ n, ∀ p ∈ Ew κ n, (κ.1*(n+1)-1)*inner ℝ g (JJ p) = inner ℝ r (JJ p))
    (o : ∀ n : ℕ, (∀ p ∈ Ew κ n, inner ℝ t (JJ p) = 0) ∨ 1 ≤ C*|κ.1*(n+1)-1|) : |inner ℝ g t| ≤ C*‖r‖*‖t‖ := by
  have := dind κ (P := fun x => |inner ℝ g x| ≤ C*‖r‖*‖x‖+‖g‖*‖x-t‖) (isClosed_le (by fun_prop) (by fun_prop)) ?_ t
  --> this : |inner ℝ g t| ≤ C * ‖r‖ * ‖t‖ + ‖g‖ * ‖t - t‖
  · simpa using this
  --> ⊢ ∀ (s : Finset ℕ) (p : ℕ → ↥M1), (∀ (n : ℕ), p n ∈ Ew κ n) → |inner ℝ g (∑ n ∈ s, JJ (p n))| ≤ C * ‖r‖ * ‖∑ n ∈ s, JJ (p n)‖ + ‖g‖ * ‖∑ n ∈ s, JJ (p n) - t‖
  intro s p m
  --> s : Finset ℕ;  p : ℕ → ↥M1;  m : ∀ (n : ℕ), p n ∈ Ew κ n
  let c (n : ℕ) := 1 ≤ C*|κ.1*(n+1)-1|
  classical
  let a (n : ℕ) : ℝ := if c n then (κ.1*(n+1)-1)⁻¹ else 0
  let b (n : ℕ) : ℝ := if c n then 0 else 1
  have nz n (k : c n) : κ.1*(n+1)-1 ≠ 0 := fun z => by norm_num [c,z] at k
  have e : inner ℝ g (∑ n ∈ s, JJ (p n)) = inner ℝ r (JJ (∑ n ∈ s, a n • p n))+inner ℝ g (JJ (∑ n ∈ s, b n • p n)) := by
    simp only [map_sum, inner_sum, ← Finset.sum_add_distrib, map_smul, inner_smul_right, ← h _ _ (m _)]
    --> ⊢ ∑ i ∈ s, inner ℝ g (JJ (p i)) = ∑ x ∈ s, (a x * ((↑κ * (↑x + 1) - 1) * inner ℝ g (JJ (p x))) + b x * inner ℝ g (JJ (p x)))
    refine Finset.sum_congr rfl fun n _ => ?_
    --> n : ℕ;  x✝ : n ∈ s
    --> ⊢ inner ℝ g (JJ (p n)) = a n * ((↑κ * (↑n + 1) - 1) * inner ℝ g (JJ (p n))) + b n * inner ℝ g (JJ (p n))
    by_cases k : c n <;> simp [a,b,k,nz]
  have A : ‖JJ (∑ n ∈ s, a n • p n)‖ ≤ C*‖∑ n ∈ s, JJ (p n)‖ := by
    refine le_of_sq_le_sq ?_ (by positivity)
    --> ⊢ ‖JJ (∑ n ∈ s, a n • p n)‖ ^ 2 ≤ (C * ‖∑ n ∈ s, JJ (p n)‖) ^ 2
    rw [mul_pow, orth_nrm m, ← real_inner_self_eq_norm_sq, JJi, orth_sum m, Finset.mul_sum]
    --> ⊢ ∑ n ∈ s, a n * a n * (cc (p n)) (p n) ≤ ∑ i ∈ s, C ^ 2 * (cc (p i)) (p i)
    refine Finset.sum_le_sum fun n _ => mul_le_mul_of_nonneg_right ?_ (cc0 _)
    --> n : ℕ;  x✝ : n ∈ s  ⊢ a n * a n ≤ C ^ 2
    rw [← sq, sq_le_sq, abs_of_nonneg C0]
    --> ⊢ |a n| ≤ C
    by_cases k : c n <;> simp [a,k,C0]
    --> k : c n  ⊢ |↑κ * (↑n + 1) - 1|⁻¹ ≤ C
    rwa [inv_le_iff_one_le_mul₀ (abs_pos.2 (nz n k))]
  have B : ‖JJ (∑ n ∈ s, b n • p n)‖ ≤ ‖∑ n ∈ s, JJ (p n)-t‖ := by
    have : ‖JJ (∑ n ∈ s, b n • p n)‖^2 = inner ℝ (∑ n ∈ s, JJ (p n)-t) (JJ (∑ n ∈ s, b n • p n)) := by
      have := orth_sum m s (fun _ => 1) b; simp only [one_smul] at this
      --> this : (cc (∑ x ∈ s, p x)) (∑ n ∈ s, b n • p n) = ∑ n ∈ s, 1 * b n * (cc (p n)) (p n)
      rw [← real_inner_self_eq_norm_sq, inner_sub_left, ← map_sum, JJi, JJi, this, orth_sum m, map_sum, inner_sum, ← Finset.sum_sub_distrib]
      --> ⊢ ∑ n ∈ s, b n * b n * (cc (p n)) (p n) = ∑ x ∈ s, (1 * b x * (cc (p x)) (p x) - inner ℝ t (JJ (b x • p x)))
      refine Finset.sum_congr rfl fun n _ => ?_
      --> n : ℕ;  x✝ : n ∈ s
      --> ⊢ b n * b n * (cc (p n)) (p n) = 1 * b n * (cc (p n)) (p n) - inner ℝ t (JJ (b n • p n))
      by_cases k : c n <;> simp [b,k]
      --> k : ¬c n  ⊢ (cc (p n)) (p n) = (cc (p n)) (p n) - inner ℝ t (JJ (p n))
      simp [(o n).resolve_right k _ (m n)]
    have := this.trans_le (real_inner_le_norm _ _)
    --> this : ‖JJ (∑ n ∈ s, b n • p n)‖ ^ 2 ≤ ‖∑ n ∈ s, JJ (p n) - t‖ * ‖JJ (∑ n ∈ s, b n • p n)‖
    nlinarith [norm_nonneg (∑ n ∈ s, JJ (p n)-t)]
  grw [e, abs_add_le, abs_real_inner_le_norm, abs_real_inner_le_norm, A, B]; /-> ⊢ ‖r‖ * (C * ‖∑ n ∈ s, JJ (p n)‖) + ‖g‖ * ‖∑ n ∈ s, JJ (p n) - t‖ ≤ … -/ linarith
def k1 : Ka := ⟨1,by norm_num⟩
def k2 : Ka := ⟨1/2,by norm_num⟩
def k3 : Ka := ⟨1/3,by norm_num⟩
def hh : M1 →ₗ[ℝ] M1 →ₗ[ℝ] ℝ := (1/2:ℝ) • kin id-cc
lemma hhc (f g) : hh f g = hh g f := by simp [hh, kinc _ f, ccc f]
lemma nnc (f g : M1) : nn f g = nn g f := potc _ _ _ _
lemma hh_kk (κ : ℝ) (f g) : hh f g = kk κ f g/2-cc f g-κ^2/2*nn f g := by simp [hh,kk]; /-> ⊢ 2⁻¹ * ((kin id) f) g - (cc f) g = (((kin id) f) g + κ ^ 2 * (nn f) g) / 2 - (cc f) g - κ ^ 2 / 2 * (nn f) g -/ ring
lemma hh1 (f) : hh f (s1 k1) = -1/2*nn f (s1 k1) := by rw [hh_kk k1, mEg.1 (s1E k1)]; simp [k1]; /-> ⊢ -(2⁻¹ * (nn f) (s1 ⟨1, k1._proof_1⟩)) = -1 / 2 * (nn f) (s1 ⟨1, k1._proof_1⟩) -/ ring
lemma hh2 {g} (h : g ∈ Eg k2 1) (f) : hh f g = -1/8*nn f g := by rw [hh_kk k2, mEg.1 h]; simp [k2]; /-> ⊢ (1 + 1) * (cc f) g / 2 - (cc f) g - (2 ^ 2)⁻¹ / 2 * (nn f) g = -1 / 8 * (nn f) g -/ ring
lemma vsum (v : Space) : v = ∑ k, v k • ee k := by ext i; fin_cases i <;> simp [ee, Fin.sum_univ_three]
lemma gap0 (e : Fin 5 → M1) (l : Fin 5 → ℝ) (hl : ∀ i, l i < -1/18) (E : ∀ i f, hh f (e i) = l i*nn f (e i))
    (o : ∀ i j, nn (e i) (e j) = if i = j then 1 else 0) (f : M1) :
    -1/18*nn f f+∑ i, (l i+1/18)*nn f (e i)^2 ≤ hh f f := by
  let G := Fintype.linearCombination ℝ e
  let u : Fin 5 → M1 := ![s1 k3, s2 k3, moP k3 (ee 0), moP k3 (ee 1), moP k3 (ee 2)]
  let L : M1 →ₗ[ℝ] Fin 5 → ℝ := LinearMap.pi fun i => cc.flip (u i)
  have P g (h : L g = 0) : 0 ≤ hh g g+1/18*nn g g := by
    have h i : cc g (u i) = 0 := congr($h i)
    have := sturm k3 2 g fun n l => by
      --> hl : ∀ (i : Fin 5), l✝ i < -1 / 18;  E : ∀ (i : Fin 5) (f : ↥M1), (hh f) (e i) = l✝ i * (nn f) (e i)
      --> n : ℕ;  l : n < 2  ⊢ ∀ p ∈ Ew k3 n, (cc g) p = 0
      change Ew k3 n ≤ LinearMap.ker (cc g)
      interval_cases n
      --> l : 0 < 2  ⊢ Ew k3 0 ≤ (cc g).ker
      · simpa [Ew,u] using h 0
      --> l : 1 < 2  ⊢ Ew k3 1 ≤ (cc g).ker
      · refine sup_le (by simpa [u] using h 1) ?_
        --> ⊢ (moP k3).range ≤ (cc g).ker
        rintro _ ⟨v,rfl⟩; rw [vsum v]
        --> v : Space  ⊢ (moP k3) (∑ k, v.ofLp k • ee k) ∈ (cc g).ker
        have a := h 2; have b := h 3; have c := h 4
        --> a : (cc g) (u 2) = 0;  b : (cc g) (u 3) = 0;  c : (cc g) (u 4) = 0
        simp [u] at a b c; /-> a : (cc g) ((moP k3) (ee 0)) = 0;  b : (cc g) ((moP k3) (ee 1)) = 0;  c : (cc g) ((moP k3) (ee 2)) = 0 -/ simp [Fin.sum_univ_three,a,b,c]
    --> this : 2 * ↑k3 * (↑2 + 1) * (cc g) g ≤ ((kk ↑k3) g) g
    rw [hh_kk k3]; simp [k3] at this ⊢; /-> this : 2 * 3⁻¹ * (2 + 1) * (cc g) g ≤ ((kk 3⁻¹) g) g  ⊢ 0 ≤ ((kk 3⁻¹) g) g / 2 - (cc g) g - (3 ^ 2)⁻¹ / 2 * (nn g) g + 18⁻¹ * (nn g) g -/ linarith
  have Q f c : hh (f+G c) (f+G c)+1/18*nn (f+G c) (f+G c) = hh f f+1/18*nn f f-∑ i, (l i+1/18)*nn f (e i)^2+∑ i, (l i+1/18)*(nn f (e i)+c i)^2 := by
    simp [G, Fintype.linearCombination_apply, Fin.sum_univ_five, hhc (e _) f, nnc (e _) f, E, o]; ring
  have N i (x : ℝ) : (l i+1/18)*x^2 ≤ 0 := by nlinarith [hl i, sq_nonneg x]
  obtain ⟨c,h⟩ := LinearMap.surjective_of_injective (f := L ∘ₗ G) ((injective_iff_map_eq_zero _).2 fun c h => by
    --> c : Fin 5 → ℝ;  h : (L ∘ₗ G) c = 0  ⊢ c = 0
    have := P (0+G c) (by simpa using h); rw [Q] at this
    --> this : 0 ≤ (hh 0) 0 + 1 / 18 * (nn 0) 0 - ∑ i, (l i + 1 / 18) * (nn 0) (e i) ^ 2 + ∑ i, (l i + 1 / 18) * ((nn 0) (e i) + c i) ^ 2
    have z := (Finset.sum_eq_zero_iff_of_nonpos (s := .univ) fun i _ => N i (c i)).1 (le_antisymm (Finset.sum_nonpos fun i _ => N _ _) (by simpa using this))
    --> z : ∀ i ∈ Finset.univ, (l i + 1 / 18) * c i ^ 2 = 0
    ext i; simpa using (mul_eq_zero.1 (z i (by simp))).resolve_left (by linarith [hl i])) (-L f)
  --> c : Fin 5 → ℝ;  h : (L ∘ₗ G) c = -L f
  have := P (f+G c) (by simp at h; simp [h]); rw [Q] at this
  --> this : 0 ≤ (hh f) f + 1 / 18 * (nn f) f - ∑ i, (l i + 1 / 18) * (nn f) (e i) ^ 2 + ∑ i, (l i + 1 / 18) * ((nn f) (e i) + c i) ^ 2
  linarith [Finset.sum_nonpos (s := .univ) fun i _ => N i (nn f (e i)+c i)]
end Li
end
-- uses B
noncomputable section
open MeasureTheory Filter Topology Real Set ENNReal
namespace Li
lemma subst {a b : ℝ} {f g : ℝ → ℝ} (l : a ≤ b) (d : ∀ x, HasDerivAt f (g x) x) (p : ∀ x ∈ Ioo a b, 0 < g x) (F : ℝ → ℝ≥0∞) :
    ∫⁻ y in Ioo (f a) (f b), F y = ∫⁻ x in Ioo a b, .ofReal (g x)*F (f x) := by
  have c : ContinuousOn f (Icc a b) := fun x _ => (d x).continuousAt.continuousWithinAt
  have m := strictMonoOn_of_deriv_pos (convex_Icc a b) c (fun x h => by rw [(d x).deriv]; /-> x : ℝ;  h : x ∈ interior (Icc a b)  ⊢ 0 < g x -/ exact p x (by simpa using h))
  --> m : StrictMonoOn f (Icc a b)
  rw [← c.image_Ioo_of_strictMonoOn l m, lintegral_image_eq_lintegral_abs_deriv_mul measurableSet_Ioo (fun x _ => (d x).hasDerivWithinAt) (m.injOn.mono Ioo_subset_Icc_self)]
  --> ⊢ ∫⁻ (x : ℝ) in Ioo a b, ENNReal.ofReal |g x| * F (f x) = ∫⁻ (x : ℝ) in Ioo a b, ENNReal.ofReal (g x) * F (f x)
  exact setLIntegral_congr_fun measurableSet_Ioo fun x h => by rw [abs_of_pos (p x h)]
lemma lshift (a : ℝ) (F : ℝ → ℝ≥0∞) : ∫⁻ x in Ioi a, F x = ∫⁻ x in Ioi 0, F (x+a) := by
  simpa using ((measurePreserving_add_right volume a).setLIntegral_comp_preimage_emb (measurableEmbedding_addRight a) F (Ioi a)).symm
lemma lsq {a : ℝ} (h : 0 ≤ a) (F : ℝ → ℝ≥0∞) : ∫⁻ x in Ioi (a^2), F x = ∫⁻ x in Ioi a, .ofReal (2*x)*F (x^2) := by
  have : Ioi (a^2) = (·^2) '' Ioi a := by
    ext y; constructor
    --> y : ℝ  ⊢ y ∈ Ioi (a ^ 2) → y ∈ (fun x => x ^ 2) '' Ioi a
    · intro (k : a^2 < y); /-> k : a ^ 2 < y -/ exact ⟨√y, lt_sqrt_of_sq_lt k, sq_sqrt (by nlinarith)⟩
    --> y : ℝ  ⊢ y ∈ (fun x => x ^ 2) '' Ioi a → y ∈ Ioi (a ^ 2)
    · rintro ⟨x,k,rfl⟩; simp at k ⊢; /-> x : ℝ;  k : a < x  ⊢ a ^ 2 < x ^ 2 -/ nlinarith
  rw [this, lintegral_image_eq_lintegral_abs_deriv_mul measurableSet_Ioi (fun x _ => (hasDerivAt_pow 2 x).hasDerivWithinAt) (fun x p y q e => by simp at p q e; /-> x y : ℝ;  e : x ^ 2 = y ^ 2;  p : a < x;  q : a < y  ⊢ x = y -/ nlinarith)]
  --> ⊢ ∫⁻ (x : ℝ) in Ioi a, ENNReal.ofReal |↑2 * x ^ (2 - 1)| * F (x ^ 2) = …
  exact setLIntegral_congr_fun measurableSet_Ioi fun x k => by simp [abs_of_pos (h.trans_lt k)]
lemma lswap {S A : Set ℝ} {T B : ℝ → Set ℝ} (F : ℝ → ℝ → ℝ≥0∞) (m : Measurable fun p : ℝ × ℝ => F p.1 p.2)
    (s : MeasurableSet S) (a : MeasurableSet A) (t : ∀ x, MeasurableSet (T x)) (b : ∀ x, MeasurableSet (B x))
    (k : MeasurableSet {p : ℝ × ℝ | p.1 ∈ S ∧ p.2 ∈ T p.1}) (e : ∀ x y, x ∈ S ∧ y ∈ T x ↔ y ∈ A ∧ x ∈ B y) :
    ∫⁻ x in S, ∫⁻ y in T x, F x y = ∫⁻ y in A, ∫⁻ x in B y, F x y := by
  classical
  have := lintegral_lintegral_swap (μ := volume) (ν := volume) (f := fun x y => if x ∈ S ∧ y ∈ T x then F x y else 0) (Measurable.ite k m measurable_const).aemeasurable
  --> this : (∫⁻ (x : ℝ) (y : ℝ), if x ∈ S ∧ y ∈ T x then F x y else 0) = ∫⁻ (y : ℝ) (x : ℝ), if x ∈ S ∧ y ∈ T x then F x y else 0
  conv_rhs at this => simp only [e]
  --> this : … = ∫⁻ (y : ℝ) (x : ℝ), if y ∈ A ∧ x ∈ B y then F x y else 0
  simp only [← lintegral_indicator, s, a, t, b]
  --> ⊢ ∫⁻ (a : ℝ), S.indicator (fun x => ∫⁻ (a : ℝ), (T x).indicator (F x) a) a = ∫⁻ (a : ℝ), A.indicator (fun y => ∫⁻ (a : ℝ), (B y).indicator (fun x => F x y) a) a
  refine .trans (lintegral_congr fun x => ?_) (this.trans (lintegral_congr fun x => ?_))
  --> x : ℝ  ⊢ S.indicator … x = ∫⁻ (y : ℝ), if x ∈ S ∧ y ∈ T x then F x y else 0
  · by_cases h : x ∈ S <;> simp [h, indicator]
  --> x : ℝ  ⊢ (∫⁻ (x_1 : ℝ), if x ∈ A ∧ x_1 ∈ B x then F x_1 x else 0) = A.indicator … x
  · by_cases h : x ∈ A <;> simp [h, indicator]
lemma lpol (F : ℝ → ℝ≥0∞) (m : Measurable F) : ∫⁻ p : ℝ × ℝ, F (p.1^2+p.2^2) = .ofReal π*∫⁻ x in Ioi 0, F x := …  -- left out, as it's proved elsewhere
lemma lcyl (F : ℝ → ℝ → ℝ≥0∞) (m : Measurable fun p : ℝ × ℝ => F p.1 p.2) (e : Space) (h : ‖e‖ = 1) :
    ∫⁻ y : Space, F ‖y‖ (inner ℝ e y) = ∫⁻ r in Ioi 0, ∫⁻ z in Ioo (-r) r, .ofReal (2*π*r)*F r z := by
  obtain ⟨R,rfl⟩ : ∃ R : Space ≃ₗᵢ[ℝ] Space, R (ee 0) = e := ⟨_, Submodule.reflection_sub (by simp [h])⟩
  --> ⊢ ∫⁻ (y : Space), F ‖y‖ (inner ℝ (R (ee 0)) y) = …
  have mp := (((MeasurePreserving.id (volume : Measure ℝ)).prod (volume_preserving_finTwoArrow ℝ)).comp (volume_preserving_piFinSuccAbove (fun _ : Fin 3 => ℝ) 0)).comp (PiLp.volume_preserving_ofLp (Fin 3))
  --> mp : MeasurePreserving ((Prod.map id ⇑MeasurableEquiv.finTwoArrow ∘ ⇑(MeasurableEquiv.piFinSuccAbove (fun x => ℝ) 0)) ∘ WithLp.ofLp) volume (volume.prod volume)
  rw [← R.measurePreserving.lintegral_comp (by fun_prop), ← lswap (S := univ) (T := fun z => Ioi |z|) (fun z r => .ofReal (2*π*r)*F r z) (by fun_prop) .univ measurableSet_Ioi (by simp) (by simp)
    (by simp; fun_prop) (by grind)]
  --> ⊢ ∫⁻ (a : Space), F ‖R a‖ (inner ℝ (R (ee 0)) (R a)) ∂volume = ∫⁻ (x : ℝ) in univ, ∫⁻ (y : ℝ) in Ioi |x|, ENNReal.ofReal (2 * π * y) * F y x
  refine .trans (lintegral_congr fun y => ?_) ((mp.lintegral_comp (f := fun p => F (√(p.2.1^2+p.2.2^2+p.1^2)) p.1) (by fun_prop)).trans ?_)
  --> y : Space  ⊢ (long)
  · change _ = F (√(y 1^2+y 2^2+y 0^2)) (y 0)
    --> ⊢ F ‖R y‖ (inner ℝ (R (ee 0)) (R y)) = F (√(y.ofLp 1 ^ 2 + y.ofLp 2 ^ 2 + y.ofLp 0 ^ 2)) (y.ofLp 0)
    rw [← add_rotate, ← nrm3]; /-> ⊢ F ‖R y‖ (inner ℝ (R (ee 0)) (R y)) = F (√(‖y‖ ^ 2)) (y.ofLp 0) -/ simp
  --> ⊢ ∫⁻ (b : ℝ × ℝ × ℝ), F (√(b.2.1 ^ 2 + b.2.2 ^ 2 + b.1 ^ 2)) b.1 ∂volume.prod volume = …
  rw [lintegral_prod _ (by fun_prop), Measure.restrict_univ]
  --> ⊢ ∫⁻ (x : ℝ) (y : ℝ × ℝ), F √((x, y).2.1 ^ 2 + (x, y).2.2 ^ 2 + (x, y).1 ^ 2) (x, y).1 = ∫⁻ (x : ℝ), …
  refine lintegral_congr fun z => (lpol (fun x => F (√(x+z^2)) z) (by fun_prop)).trans ?_
  --> z : ℝ
  --> ⊢ ENNReal.ofReal π * ∫⁻ (x : ℝ) in Ioi 0, F (√(x + z ^ 2)) z = ∫⁻ (y : ℝ) in Ioi |z|, ENNReal.ofReal (2 * π * y) * F y z
  rw [← lshift (z^2) (fun x => F (√x) z), ← sq_abs, lsq (abs_nonneg z), ← lintegral_const_mul _ (by fun_prop)]
  --> ⊢ ∫⁻ (a : ℝ) in Ioi |z|, ENNReal.ofReal π * (ENNReal.ofReal (2 * a) * F (√(a ^ 2)) z) = …
  refine setLIntegral_congr_fun measurableSet_Ioi fun r k => ?_
  --> r : ℝ;  k : r ∈ Ioi |z|
  --> ⊢ ENNReal.ofReal π * (ENNReal.ofReal (2 * r) * F (√(r ^ 2)) z) = ENNReal.ofReal (2 * π * r) * F r z
  rw [sqrt_sq ((abs_nonneg z).trans k.le), ← mul_assoc, ← ofReal_mul pi_pos.le]; /-> ⊢ ENNReal.ofReal (π * (2 * r)) * F r z = ENNReal.ofReal (2 * π * r) * F r z -/ ring_nf
lemma lrad (F : ℝ → ℝ≥0∞) (m : Measurable F) : ∫⁻ y : Space, F ‖y‖ = ∫⁻ r in Ioi 0, .ofReal (4*π*r^2)*F r := by
  rw [lcyl (fun r _ => F r) (by fun_prop) (ee 0) (by simp)]
  refine setLIntegral_congr_fun measurableSet_Ioi fun r (k : 0 < r) => ?_
  rw [setLIntegral_const, volume_Ioo, mul_right_comm, ← ofReal_mul (by positivity)]; ring_nf
def ker (m : ℕ) (a r : ℝ) := 2*π*r/a*(((a+r)^(m+1)-|a-r|^(m+1))/(m+1))
lemma ker0 (m) {a r : ℝ} (h : 0 < a) (k : 0 < r) : 0 ≤ ker m a r := by
  have : 0 ≤ (a+r)^(m+1)-|a-r|^(m+1) := by rw [sub_nonneg]; gcongr; /-> ⊢ |a - r| ≤ a + r -/ grind
  unfold ker; /-> ⊢ 0 ≤ 2 * π * r / a * (((a + r) ^ (m + 1) - |a - r| ^ (m + 1)) / (↑m + 1)) -/ positivity
lemma lbip (F : ℝ → ℝ≥0∞) (f : Measurable F) (m : ℕ) {x : Space} (h : x ≠ 0) :
    ∫⁻ y, .ofReal (‖x-y‖^m/‖x-y‖)*F ‖y‖ = ∫⁻ r in Ioi 0, .ofReal (ker m ‖x‖ r)*F r := by
  have p := norm_pos_iff.2 h
  --> p : 0 < ‖x‖
  refine .trans (lintegral_congr fun y => ?_) ((lcyl (fun r z => .ofReal (√(‖x‖^2+r^2+2*‖x‖*z)^m/√(‖x‖^2+r^2+2*‖x‖*z))*F r) (by fun_prop) (-‖x‖⁻¹ • x) (by simp [norm_smul,h])).trans ?_)
  --> y : Space
  --> ⊢ … = ENNReal.ofReal (√(‖x‖ ^ 2 + ‖y‖ ^ 2 + 2 * ‖x‖ * inner ℝ (-‖x‖⁻¹ • x) y) ^ m / √(‖x‖ ^ 2 + ‖y‖ ^ 2 + 2 * ‖x‖ * inner ℝ (-‖x‖⁻¹ • x) y)) * F ‖y‖
  · rw [show ‖x‖^2+‖y‖^2+2*‖x‖*inner ℝ (-‖x‖⁻¹ • x) y = ‖x-y‖^2 by rw [norm_sub_sq_real, real_inner_smul_left]; field_simp; ring]; /-> ⊢ ENNReal.ofReal (‖x - y‖ ^ m / ‖x - y‖) * F ‖y‖ = ENNReal.ofReal (√(‖x - y‖ ^ 2) ^ m / √(‖x - y‖ ^ 2)) * F ‖y‖ -/ simp
  --> ⊢ ∫⁻ (r : ℝ) in Ioi 0, ∫⁻ (z : ℝ) in Ioo (-r) r, ENNReal.ofReal (2 * π * r) * (ENNReal.ofReal (√(‖x‖ ^ 2 + r ^ 2 + 2 * ‖x‖ * z) ^ m / √(‖x‖ ^ 2 + r ^ 2 + 2 * ‖x‖ * z)) * F r) = …
  generalize ‖x‖ = a at *
  --> a : ℝ;  p : 0 < a
  --> ⊢ ∫⁻ (r : ℝ) in Ioi 0, ∫⁻ (z : ℝ) in Ioo (-r) r, ENNReal.ofReal (2 * π * r) * (ENNReal.ofReal (√(a ^ 2 + r ^ 2 + 2 * a * z) ^ m / √(a ^ 2 + r ^ 2 + 2 * a * z)) * F r) = ∫⁻ (r : ℝ) in Ioi 0, ENNReal.ofReal (ker m a r) * F r
  refine setLIntegral_congr_fun measurableSet_Ioi fun r (k : 0 < r) => ?_
  --> r : ℝ;  k : 0 < r  ⊢ … = ENNReal.ofReal (ker m a r) * F r
  have l : |a-r| ≤ a+r := by grind
  have q (u) (h : u ∈ Ioo |a-r| (a+r)) : 0 < u := (abs_nonneg _).trans_lt h.1
  have := subst (f := fun u => (u^2-(a^2+r^2))/(2*a)) (g := fun u => u/a) l (fun u => (((hasDerivAt_pow 2 u).sub_const _).div_const _).congr_deriv (by simp; ring)) (fun u h => div_pos (q u h) p)
  --> this : ∀ (F : ℝ → ℝ≥0∞), ∫⁻ (y : ℝ) in Ioo ((|a - r| ^ 2 - (a ^ 2 + r ^ 2)) / (2 * a)) (((a + r) ^ 2 - (a ^ 2 + r ^ 2)) / (2 * a)), F y = ∫⁻ (x : ℝ) in Ioo |a - r| (a + r), ENNReal.ofReal (x / a) * F ((x ^ 2 - (a ^ 2 + r ^ 2)) / (2 * a))
  rw [show (|a-r|^2-(a^2+r^2))/(2*a) = -r by rw [sq_abs]; field_simp; ring, show ((a+r)^2-(a^2+r^2))/(2*a) = r by field_simp; ring] at this
  --> this : ∀ (F : ℝ → ℝ≥0∞), ∫⁻ (y : ℝ) in Ioo (-r) r, F y = …
  rw [this, ker, ← integral_pow, ← intervalIntegral.integral_const_mul, intervalIntegral.integral_of_le l, integral_Ioc_eq_integral_Ioo,
    ofReal_integral_eq_lintegral_ofReal ((Continuous.integrableOn_Icc (by fun_prop)).mono_set Ioo_subset_Icc_self) (ae_restrict_of_forall_mem measurableSet_Ioo fun u h => by have := q u h; simp only [Pi.zero_apply]; positivity), ← lintegral_mul_const _ (by fun_prop)]
  --> ⊢ ∫⁻ (x : ℝ) in Ioo |a - r| (a + r), ENNReal.ofReal (x / a) * (ENNReal.ofReal (2 * π * r) * (ENNReal.ofReal (√(a ^ 2 + r ^ 2 + 2 * a * ((x ^ 2 - (a ^ 2 + r ^ 2)) / (2 * a))) ^ m / √(a ^ 2 + r ^ 2 + 2 * a * ((x ^ 2 - (a ^ 2 + r ^ 2)) / (2 * a)))) * F r)) = ∫⁻ (a_1 : ℝ) in Ioo |a - r| (a + r), ENNReal.ofReal (2 * π * r / a * a_1 ^ m) * F r ∂volume
  refine setLIntegral_congr_fun measurableSet_Ioo fun u h => ?_
  --> u : ℝ;  h : u ∈ Ioo |a - r| (a + r)
  --> ⊢ ENNReal.ofReal (u / a) * (ENNReal.ofReal (2 * π * r) * (ENNReal.ofReal (√(a ^ 2 + r ^ 2 + 2 * a * ((u ^ 2 - (a ^ 2 + r ^ 2)) / (2 * a))) ^ m / √(a ^ 2 + r ^ 2 + 2 * a * ((u ^ 2 - (a ^ 2 + r ^ 2)) / (2 * a)))) * F r)) = ENNReal.ofReal (2 * π * r / a * u ^ m) * F r
  have := q u h
  --> this : 0 < u
  rw [show a^2+r^2+2*a*((u^2-(a^2+r^2))/(2*a)) = u^2 by field_simp; ring, sqrt_sq this.le, ← mul_assoc, ← mul_assoc, ← ofReal_mul (by positivity), ← ofReal_mul (by positivity)]
  --> ⊢ ENNReal.ofReal (u / a * (2 * π * r) * (u ^ m / u)) * F r = ENNReal.ofReal (2 * π * r / a * u ^ m) * F r
  congr 2; /-> ⊢ u / a * (2 * π * r) * (u ^ m / u) = 2 * π * r / a * u ^ m -/ field_simp
lemma transfer {X Y : Type} [MeasurableSpace X] [MeasurableSpace Y] {μ : Measure X} {ν : Measure Y} (φ : X → Y) (a : X → ℝ) (b : Y → ℝ)
    (h : ∀ F : Y → ℝ≥0∞, Measurable F → ∫⁻ x, .ofReal (a x)*F (φ x) ∂μ = ∫⁻ y, .ofReal (b y)*F y ∂ν)
    (a0 : ∀ x, 0 ≤ a x) (b0 : ∀ᵐ y ∂ν, 0 ≤ b y) (f : Y → ℝ) (m : Measurable f)
    (mp : Measurable φ := by fun_prop) (ma : Measurable a := by fun_prop) (mb : Measurable b := by fun_prop) :
    ∫ x, a x*f (φ x) ∂μ = ∫ y, b y*f y ∂ν ∧ (Integrable (fun x => a x*f (φ x)) μ → Integrable (fun y => b y*f y) ν) := by
  have e : (μ.withDensity fun x => (a x).toNNReal).map φ = ν.withDensity fun y => (b y).toNNReal := Measure.ext_of_lintegral _ fun F m => by
    --> F : Y → ℝ≥0∞;  m : Measurable F
    --> ⊢ ∫⁻ (a : Y), F a ∂Measure.map φ (μ.withDensity fun x => ↑(a x).toNNReal) = ∫⁻ (a : Y), F a ∂ν.withDensity fun y => ↑(b y).toNNReal
    rw [lintegral_map m mp, lintegral_withDensity_eq_lintegral_mul _ (by fun_prop) (by fun_prop), lintegral_withDensity_eq_lintegral_mul _ (by fun_prop) m]; /-> ⊢ ∫⁻ (a_1 : X), ((fun x => ↑(a x).toNNReal) * fun a => F (φ a)) a_1 ∂μ = ∫⁻ (a : Y), ((fun y => ↑(b y).toNNReal) * F) a ∂ν -/ exact h F m
  have A : (fun x => a x*f (φ x)) = fun x => (a x).toNNReal • f (φ x) := by simp [NNReal.smul_def, a0]
  have B : (fun x => b x*f x) =ᵐ[ν] fun x => (b x).toNNReal • f x := b0.mono fun x h => by simp [NNReal.smul_def, h]
  rw [A, integral_congr_ae B, integrable_congr B]
  --> ⊢ ∫ (x : X), (a x).toNNReal • f (φ x) ∂μ = ∫ (a : Y), (b a).toNNReal • f a ∂ν ∧ (Integrable (fun x => (a x).toNNReal • f (φ x)) μ → Integrable (fun x => (b x).toNNReal • f x) ν)
  simp only [← integral_withDensity_eq_integral_smul, ← integrable_withDensity_iff_integrable_smul, ma.real_toNNReal, mb.real_toNNReal, ← e]
  --> ⊢ (∫ (x : X), f (φ x) ∂μ.withDensity fun x => ↑(a x).toNNReal) = ∫ (x : Y), f x ∂Measure.map φ (μ.withDensity fun x => ↑(a x).toNNReal) ∧ (Integrable (fun x => f (φ x)) (μ.withDensity fun x => ↑(a x).toNNReal) → Integrable f (Measure.map φ (μ.withDensity fun x => ↑(a x).toNNReal)))
  exact ⟨(integral_map mp.aemeasurable m.aestronglyMeasurable).symm, (integrable_map_measure m.aestronglyMeasurable mp.aemeasurable).2⟩
attribute [fun_prop] Real.measurable_log
lemma irad (f : ℝ → ℝ) (m : Measurable f := by fun_prop) : ∫ y : Space, f ‖y‖ = ∫ r in Ioi 0, 4*π*r^2*f r := by
  simpa using (transfer (μ := volume) (ν := volume.restrict (Ioi 0)) (fun y : Space => ‖y‖) (fun _ => 1) (fun r => 4*π*r^2) (by simpa using lrad) (by simp) (.of_forall fun _ => by positivity) f m).1
lemma ibip {x : Space} (h : x ≠ 0) (f : ℝ → ℝ) (m : Measurable f := by fun_prop) : ∫ y, ‖x-y‖⁻¹*f ‖y‖ = ∫ r in Ioi 0, ker 0 ‖x‖ r*f r := by
  simpa using (transfer (fun y : Space => ‖y‖) _ _ (fun F f => lbip F f 0 h) (fun _ => by positivity) (ae_restrict_of_forall_mem measurableSet_Ioi fun r k => ker0 0 (norm_pos_iff.2 h) k) f m (mb := by unfold ker; fun_prop)).1
abbrev E2 := Space × Space
def ss (x : E2) := ‖x.1‖+‖x.2‖
def uu (x : E2) := ‖x.1-x.2‖
def ta (x : E2) := (‖x.1‖-‖x.2‖)/ss x
def xi (x : E2) := uu x/ss x
def Wt (x : E2) := ss x^2/(‖x.1‖*‖x.2‖*uu x)
def omg (m : ℕ) (t : ℝ) := 4*π^2/(m+1)*(1-|t|^(m+1))
lemma lhyl (m : ℕ) (F : ℝ × ℝ → ℝ≥0∞) (f : Measurable F) : ∫⁻ x, .ofReal (Wt x*xi x^m)*F (ta x, ss x) =
    ∫⁻ p, .ofReal (omg m p.1*p.2^4)*F p ∂(volume.restrict (Ioo (-1) 1)).prod (volume.restrict (Ioi 0)) := by
  let G (a r : ℝ) := .ofReal ((a+r)^2/(a*r)/(a+r)^m)*F ((a-r)/(a+r),a+r)
  let H (a s : ℝ) := .ofReal (4*π*a^2)*(.ofReal (ker m a (s-a))*G a (s-a))
  rw [Measure.volume_eq_prod, lintegral_prod _ (by unfold Wt xi ta ss uu; fun_prop), lintegral_prod_symm _ (by unfold omg; /-> ⊢ AEMeasurable (fun p => ENNReal.ofReal (4 * π ^ 2 / (↑m + 1) * (1 - |p.1| ^ (m + 1)) * p.2 ^ 4) * F p) ((volume.restrict (Ioo (-1) 1)).prod (volume.restrict (Ioi 0))) -/ fun_prop)]
  --> ⊢ ∫⁻ (x : Space) (y : Space), ENNReal.ofReal (Wt (x, y) * xi (x, y) ^ m) * F (ta (x, y), ss (x, y)) = ∫⁻ (y : ℝ) in Ioi 0, ∫⁻ (x : ℝ) in Ioo (-1) 1, ENNReal.ofReal (omg m (x, y).1 * (x, y).2 ^ 4) * F (x, y)
  calc _ = ∫⁻ x : Space, ∫⁻ r in Ioi 0, .ofReal (ker m ‖x‖ r)*G ‖x‖ r := by
        refine lintegral_congr_ae ((Measure.ae_ne volume 0).mono fun x h => .trans (lintegral_congr fun y => ?_) (lbip (G ‖x‖) (by fun_prop) m h))
        --> x : Space;  h : x ≠ 0;  y : Space  ⊢ … = ENNReal.ofReal (‖x - y‖ ^ m / ‖x - y‖) * G ‖x‖ ‖y‖
        simp only [G,Wt,xi,ta,ss,uu,div_pow]; rw [← mul_assoc, ← ofReal_mul (by positivity)]; congr 2; /-> ⊢ (‖x‖ + ‖y‖) ^ 2 / (‖x‖ * ‖y‖ * ‖x - y‖) * (‖x - y‖ ^ m / (‖x‖ + ‖y‖) ^ m) = ‖x - y‖ ^ m / ‖x - y‖ * ((‖x‖ + ‖y‖) ^ 2 / (‖x‖ * ‖y‖) / (‖x‖ + ‖y‖) ^ m) -/ ring
    _ = ∫⁻ a in Ioi 0, ∫⁻ s in Ioi a, H a s := by
        rw [lrad (fun a => ∫⁻ r in Ioi 0, .ofReal (ker m a r)*G a r) (Measurable.lintegral_prod_right (by unfold ker Function.uncurry G; /-> ⊢ Measurable fun a => (fun a r => ENNReal.ofReal (2 * π * r / a * (((a + r) ^ (m + 1) - |a - r| ^ (m + 1)) / (↑m + 1))) * (ENNReal.ofReal ((a + r) ^ 2 / (a * r) / (a + r) ^ m) * F ((a - r) / (a + r), a + r))) a.1 a.2 -/ fun_prop))]
        --> ⊢ ∫⁻ (r : ℝ) in Ioi 0, ENNReal.ofReal (4 * π * r ^ 2) * ∫⁻ (r_1 : ℝ) in Ioi 0, ENNReal.ofReal (ker m r r_1) * G r r_1 = …
        refine lintegral_congr fun a => ?_
        --> a : ℝ
        --> ⊢ ENNReal.ofReal (4 * π * a ^ 2) * ∫⁻ (r : ℝ) in Ioi 0, ENNReal.ofReal (ker m a r) * G a r = ∫⁻ (s : ℝ) in Ioi a, H a s
        rw [lshift a, ← lintegral_const_mul' _ _ ofReal_ne_top]; /-> ⊢ ∫⁻ (a_1 : ℝ) in Ioi 0, ENNReal.ofReal (4 * π * a ^ 2) * (ENNReal.ofReal (ker m a a_1) * G a a_1) = ∫⁻ (x : ℝ) in Ioi 0, H a (x + a) -/ simp [H]
    _ = ∫⁻ s in Ioi 0, ∫⁻ a in Ioo 0 s, H a s := lswap H (by unfold H ker G; fun_prop) (by simp) (by simp) (by simp) (by simp) (by simp; fun_prop) (by grind)
    _ = _ := by
      refine setLIntegral_congr_fun measurableSet_Ioi fun s (k : 0 < s) => ?_
      --> s : ℝ;  k : 0 < s
      --> ⊢ ∫⁻ (a : ℝ) in Ioo 0 s, H a s = ∫⁻ (x : ℝ) in Ioo (-1) 1, ENNReal.ofReal (omg m (x, s).1 * (x, s).2 ^ 4) * F (x, s)
      have := subst (a := -1) (b := 1) (f := fun t => s*(1+t)/2) (g := fun _ => s*1/2) (by simp) (fun t => (((hasDerivAt_id t).const_add 1).const_mul s).div_const 2) (fun _ _ => by positivity)
      --> this : ∀ (F : ℝ → ℝ≥0∞), ∫⁻ (y : ℝ) in Ioo (s * (1 + -1) / 2) (s * (1 + 1) / 2), F y = ∫⁻ (x : ℝ) in Ioo (-1) 1, ENNReal.ofReal (s * 1 / 2) * F (s * (1 + x) / 2)
      rw [show s*(1+ -1)/2 = 0 by ring, show s*(1+1)/2 = s by ring] at this
      --> this : ∀ (F : ℝ → ℝ≥0∞), ∫⁻ (y : ℝ) in Ioo 0 s, F y = …
      rw [this]; refine setLIntegral_congr_fun measurableSet_Ioo fun t h => ?_
      --> t : ℝ;  h : t ∈ Ioo (-1) 1
      --> ⊢ ENNReal.ofReal (s * 1 / 2) * H (s * (1 + t) / 2) s = ENNReal.ofReal (omg m (t, s).1 * (t, s).2 ^ 4) * F (t, s)
      have a : 0 < 1+t := by linarith [h.1]
      have b : 0 < 1-t := by linarith [h.2]
      simp only [H,G,← mul_assoc]
      rw [show s-s*(1+t)/2 = s*(1-t)/2 by ring, ← ofReal_mul (by positivity), ← ofReal_mul (by positivity), ← ofReal_mul' (by positivity), ker,
        show s*(1+t)/2+s*(1-t)/2 = s by ring, show s*(1+t)/2-s*(1-t)/2 = s*t by ring, abs_mul, abs_of_pos k, omg, mul_pow]
      --> ⊢ ENNReal.ofReal (s * 1 / 2 * (4 * π * (s * (1 + t) / 2) ^ 2) * (2 * π * (s * (1 - t) / 2) / (s * (1 + t) / 2) * ((s ^ (m + 1) - s ^ (m + 1) * |t| ^ (m + 1)) / (↑m + 1))) * (s ^ 2 / (s * (1 + t) / 2 * (s * (1 - t) / 2)) / s ^ m)) * F (s * t / s, s) = ENNReal.ofReal (4 * π ^ 2 / (↑m + 1) * (1 - |t| ^ (m + 1)) * s ^ 4) * F (t, s)
      congr 2 <;> field_simp; /-> ⊢ s ^ (m + 1) * (1 - |t| ^ (m + 1)) = s * (1 - |t| ^ (m + 1)) * s ^ m -/ ring
lemma ihyl (m : ℕ) (f : ℝ → ℝ → ℝ) (i : Integrable fun x => Wt x*xi x^m*f (ta x) (ss x)) (h : Measurable fun p : ℝ × ℝ => f p.1 p.2) :
    ∫ x, Wt x*xi x^m*f (ta x) (ss x) = ∫ t in (-1)..1, omg m t*∫ s in Ioi 0, s^4*f t s := by
  obtain ⟨a,b⟩ := transfer (fun x => (ta x,ss x)) _ _ (lhyl m) (fun x => by unfold Wt xi ss uu; /-> x : E2  ⊢ 0 ≤ (‖x.1‖ + ‖x.2‖) ^ 2 / (‖x.1‖ * ‖x.2‖ * ‖x.1 - x.2‖) * (‖x.1 - x.2‖ / (‖x.1‖ + ‖x.2‖)) ^ m -/ positivity)
    (Measure.quasiMeasurePreserving_fst.ae (ae_restrict_mem measurableSet_Ioo) |>.mono fun p h => by
      --> p : ℝ × ℝ;  h : p.1 ∈ Ioo (-1) 1  ⊢ 0 ≤ omg m p.1 * p.2 ^ 4
      have := sub_nonneg.2 (pow_le_one₀ (n := m+1) (abs_nonneg _) (abs_lt.2 h).le); unfold omg; positivity) _ h
    (by unfold ta ss; fun_prop) (by unfold Wt xi ss uu; fun_prop) (by unfold omg; /-> ⊢ Measurable fun y => 4 * π ^ 2 / (↑m + 1) * (1 - |y.1| ^ (m + 1)) * y.2 ^ 4 -/ fun_prop)
  --> a : ∫ (x : E2), Wt x * xi x ^ m * f (ta x, ss x).1 (ta x, ss x).2 = ∫ (y : ℝ × ℝ), omg m y.1 * y.2 ^ 4 * f y.1 y.2 ∂(volume.restrict (Ioo (-1) 1)).prod (volume.restrict (Ioi 0))
  --> b : Integrable (fun x => Wt x * xi x ^ m * f (ta x, ss x).1 (ta x, ss x).2) volume → Integrable (fun y => omg m y.1 * y.2 ^ 4 * f y.1 y.2) ((volume.restrict (Ioo (-1) 1)).prod (volume.restrict (Ioi 0)))
  rw [a, integral_prod _ (b i), intervalIntegral.integral_of_le (by simp), integral_Ioc_eq_integral_Ioo]
  --> ⊢ ∫ (x : ℝ) in Ioo (-1) 1, ∫ (y : ℝ) in Ioi 0, omg m (x, y).1 * (x, y).2 ^ 4 * f (x, y).1 (x, y).2 = ∫ (t : ℝ) in Ioo (-1) 1, … ∂volume
  simp only [mul_assoc, integral_const_mul]
end Li
end
noncomputable section
open MeasureTheory Filter Topology Real Set
namespace Li
lemma ipe (k : ℕ) {c : ℝ} (h : 0 < c) : ∫ r in Ioi 0, r^k*exp (-(c*r)) = k.factorial/c^(k+1) := by
  have := integral_rpow_mul_exp_neg_mul_Ioi (a := k+1) (by positivity) h
  rw [Gamma_nat_eq_factorial, add_sub_cancel_right] at this; norm_cast at this; rw [this]; simp; ring
lemma ilog (g : ℝ) (j : ℕ) : ∀ k, j ≤ k → ∀ c, 0 < c → IntegrableOn (fun s : ℝ => s^k*(log s+g)^j*exp (-(c*s))) (Ioi 0) := by
  induction j with
  --> ⊢ ∀ (k : ℕ), 0 ≤ k → ∀ (c : ℝ), 0 < c → IntegrableOn (fun s => s ^ k * (log s + g) ^ 0 * rexp (-(c * s))) (Ioi 0) volume
  | zero => intro k _ c h; /-> k : ℕ;  a✝ : 0 ≤ k;  c : ℝ;  h : 0 < c -/ simpa using int_pe k h
  | succ j ih =>
    --> ih : ∀ (k : ℕ), j ≤ k → ∀ (c : ℝ), 0 < c → IntegrableOn (fun s => s ^ k * (log s + g) ^ j * rexp (-(c * s))) (Ioi 0) volume
    --> ⊢ ∀ (k : ℕ), j + 1 ≤ k → ∀ (c : ℝ), 0 < c → IntegrableOn (fun s => s ^ k * (log s + g) ^ (j + 1) * rexp (-(c * s))) (Ioi 0) volume
    rintro (_|k) l c h; /-> l : j + 1 ≤ 0;  c : ℝ;  h : 0 < c  ⊢ IntegrableOn (fun s => s ^ 0 * (log s + g) ^ (j + 1) * rexp (-(c * s))) (Ioi 0) volume -/ omega
    --> k : ℕ;  l : j + 1 ≤ k + 1;  c : ℝ;  h : 0 < c
    --> ⊢ IntegrableOn (fun s => s ^ (k + 1) * (log s + g) ^ (j + 1) * rexp (-(c * s))) (Ioi 0) volume
    refine (((ih (k+2) (by omega) c h).norm.add (ih k (by omega) c h).norm).add ((ih (k+1) (by omega) c h).norm.mul_const |g|)).mono' (Measurable.aestronglyMeasurable (by fun_prop)) (ae_restrict_of_forall_mem measurableSet_Ioi fun s (p : 0 < s) => ?_)
    --> s : ℝ;  p : 0 < s
    --> ⊢ ‖…‖ ≤ (((fun a => ‖a ^ (k + 2) * (log a + g) ^ j * rexp (-(c * a))‖) + fun a => ‖a ^ k * (log a + g) ^ j * rexp (-(c * a))‖) + fun x => ‖x ^ (k + 1) * (log x + g) ^ j * rexp (-(c * x))‖ * |g|) s
    have : |log s+g| ≤ s+s⁻¹+|g| := by grw [abs_add_le, abs_log_le p]
    simp [abs_of_pos p, pow_succ]; generalize_proofs
    --> ⊢ s ^ k * s * (|log s + g| ^ j * |log s + g|) * rexp (-(c * s)) ≤ s ^ k * s * s * |log s + g| ^ j * rexp (-(c * s)) + s ^ k * |log s + g| ^ j * rexp (-(c * s)) + s ^ k * s * |log s + g| ^ j * rexp (-(c * s)) * |g|
    calc _ ≤ s^k*s*(|log s+g|^j*(s+s⁻¹+|g|))*exp (-(c*s)) := by gcongr
      _ = _ := by field_simp
def lm (g c : ℝ) (j k : ℕ) := ∫ s in Ioi 0, s^k*(log s+g)^j*exp (-(c*s))
lemma lm_rec (g : ℝ) (j k : ℕ) (l : j ≤ k) : lm g 1 j (k+1) = (k+1)*lm g 1 j k+j*lm g 1 (j-1) k := by
  have a := ilog g j (k+1) (by omega) 1 one_pos
  --> a : IntegrableOn (fun s => s ^ (k + 1) * (log s + g) ^ j * rexp (-(1 * s))) (Ioi 0) volume
  have b := (ilog g j k l 1 one_pos).const_mul (k+1)
  --> b : Integrable (fun x => (↑k + 1) * (x ^ k * (log x + g) ^ j * rexp (-(1 * x)))) (volume.restrict (Ioi 0))
  have c := (ilog g (j-1) k (by omega) 1 one_pos).const_mul j
  --> c : Integrable (fun x => ↑j * (x ^ k * (log x + g) ^ (j - 1) * rexp (-(1 * x)))) (volume.restrict (Ioi 0))
  have d (s : ℝ) (h : s ∈ Ioi 0) : HasDerivAt (fun s => s^(k+1)*(log s+g)^j*exp (-(1*s)))
      ((k+1)*(s^k*(log s+g)^j*exp (-(1*s)))+j*(s^k*(log s+g)^(j-1)*exp (-(1*s)))-s^(k+1)*(log s+g)^j*exp (-(1*s))) s := by
    have h : 0 < s := h
    refine (((hasDerivAt_pow _ s).mul (((hasDerivAt_log h.ne').add_const g).pow j)).mul ((hasDerivAt_id s).const_mul 1).neg.exp).congr_deriv ?_
    --> ⊢ (↑(k + 1) * s ^ (k + 1 - 1) * ((fun x => log x + g) ^ j) s + s ^ (k + 1) * (↑j * (log s + g) ^ (j - 1) * s⁻¹)) * rexp ((-fun y => 1 * id y) s) + ((fun x => x ^ (k + 1)) * (fun x => log x + g) ^ j) s * (rexp ((-fun y => 1 * id y) s) * -(1 * 1)) = … - …
    simp; field_simp; /-> ⊢ (↑k + 1) * s ^ k * (log s + g) ^ j * s + s ^ (k + 1) * ↑j * (log s + g) ^ (j - 1) + -((log s + g) ^ j * s ^ (k + 1) * s) = s * (s ^ k * ((↑k + 1) * (log s + g) ^ j + ↑j * (log s + g) ^ (j - 1)) - (log s + g) ^ j * s ^ (k + 1)) -/ ring
  have := integral_Ioi_of_hasDerivAt_of_tendsto (Continuous.continuousWithinAt (by
    --> ⊢ Continuous fun s => s ^ (k + 1) * (log s + g) ^ j * rexp (-(1 * s))
    obtain ⟨n,rfl⟩ := Nat.exists_eq_add_of_le l
    --> n : ℕ;  l : j ≤ j + n
    --> a : IntegrableOn (fun s => s ^ (j + n + 1) * (log s + g) ^ j * rexp (-(1 * s))) (Ioi 0) volume
    --> b : Integrable (fun x => (↑(j + n) + 1) * (x ^ (j + n) * (log x + g) ^ j * rexp (-(1 * x)))) (volume.restrict (Ioi 0))
    --> c : Integrable (fun x => ↑j * (x ^ (j + n) * (log x + g) ^ (j - 1) * rexp (-(1 * x)))) (volume.restrict (Ioi 0))
    --> d : ∀ s ∈ Ioi 0, HasDerivAt (fun s => s ^ (j + n + 1) * (log s + g) ^ j * rexp (-(1 * s))) ((↑(j + n) + 1) * (s ^ (j + n) * (log s + g) ^ j * rexp (-(1 * s))) + ↑j * (s ^ (j + n) * (log s + g) ^ (j - 1) * rexp (-(1 * s))) - s ^ (j + n + 1) * (log s + g) ^ j * rexp (-(1 * s))) s
    --> ⊢ Continuous fun s => s ^ (j + n + 1) * (log s + g) ^ j * rexp (-(1 * s))
    refine Continuous.congr (f := fun s => s^(n+1)*(s*log s+s*g)^j*exp (-(1*s))) (((continuous_pow _).mul ((continuous_mul_log.add (by fun_prop)).pow _)).mul (by fun_prop)) fun s => ?_
    --> s : ℝ
    --> ⊢ s ^ (n + 1) * (s * log s + s * g) ^ j * rexp (-(1 * s)) = s ^ (j + n + 1) * (log s + g) ^ j * rexp (-(1 * s))
    rw [← mul_add, mul_pow]; ring)) d ((b.add c).sub a) (tendsto_zero_of_hasDerivAt_of_integrableOn_Ioi d ((b.add c).sub a) a)
  --> this : ∫ (x : ℝ) in Ioi 0, (↑k + 1) * (x ^ k * (log x + g) ^ j * rexp (-(1 * x))) + ↑j * (x ^ k * (log x + g) ^ (j - 1) * rexp (-(1 * x))) - x ^ (k + 1) * (log x + g) ^ j * rexp (-(1 * x)) = 0 - 0 ^ (k + 1) * (log 0 + g) ^ j * rexp (-(1 * 0))
  rw [integral_sub (b.fun_add c) a, integral_add b c, integral_const_mul, integral_const_mul] at this
  --> this : (↑k + 1) * ∫ (a : ℝ) in Ioi 0, a ^ k * (log a + g) ^ j * rexp (-(1 * a)) ∂volume + ↑j * ∫ (a : ℝ) in Ioi 0, a ^ k * (log a + g) ^ (j - 1) * rexp (-(1 * a)) ∂volume - ∫ (a : ℝ) in Ioi 0, a ^ (k + 1) * (log a + g) ^ j * rexp (-(1 * a)) ∂volume = …
  simp only [zero_pow k.succ_ne_zero] at this; unfold lm; /-> this : … = 0 - 0 * (log 0 + g) ^ j * rexp (-(1 * 0))  ⊢ ∫ (s : ℝ) in Ioi 0, s ^ (k + 1) * (log s + g) ^ j * rexp (-(1 * s)) = ((↑k + 1) * ∫ (s : ℝ) in Ioi 0, s ^ k * (log s + g) ^ j * rexp (-(1 * s))) + ↑j * ∫ (s : ℝ) in Ioi 0, s ^ k * (log s + g) ^ (j - 1) * rexp (-(1 * s)) -/ linarith
lemma lm0 (g k) : lm g 1 0 k = k.factorial := by simpa [lm] using ipe k one_pos
lemma lm_sh (g h : ℝ) (j k) (l : j ≤ k) : lm (g+h) 1 j k = ∑ i ∈ Finset.range (j+1), h^(j-i)*j.choose i*lm g 1 i k := by
  simp only [lm, ← integral_const_mul]
  --> ⊢ ∫ (s : ℝ) in Ioi 0, s ^ k * (log s + (g + h)) ^ j * rexp (-(1 * s)) = ∑ i ∈ Finset.range (j + 1), ∫ (a : ℝ) in Ioi 0, h ^ (j - i) * ↑(j.choose i) * (a ^ k * (log a + g) ^ i * rexp (-(1 * a)))
  rw [← integral_finset_sum _ fun i m => (ilog g i k (by simp at m; omega) 1 one_pos).const_mul _]
  --> ⊢ … = ∫ (a : ℝ) in Ioi 0, ∑ i ∈ Finset.range (j + 1), … ∂volume
  congr 1; ext s; rw [← add_assoc, add_pow, Finset.mul_sum, Finset.sum_mul]; /-> s : ℝ  ⊢ ∑ i ∈ Finset.range (j + 1), s ^ k * ((log s + g) ^ i * h ^ (j - i) * ↑(j.choose i)) * rexp (-(1 * s)) = ∑ i ∈ Finset.range (j + 1), h ^ (j - i) * ↑(j.choose i) * (s ^ k * (log s + g) ^ i * rexp (-(1 * s))) -/ exact Finset.sum_congr rfl fun _ _ => by ring
def gam := 1-lm 0 1 1 1
def Hn (p k : ℕ) : ℝ := ∑ i ∈ Finset.range k, 1/((i:ℝ)+1)^p
lemma lm1 (k) (l : 1 ≤ k) : lm gam 1 1 k = k.factorial*Hn 1 k := by
  induction k, l using Nat.le_induction with
  --> ⊢ lm gam 1 1 1 = ↑(Nat.factorial 1) * Hn 1 1
  | base => simpa [Finset.sum_range_succ, lm0, Hn, gam] using lm_sh 0 gam 1 1 le_rfl
  --> ih : lm gam 1 1 k = ↑k.factorial * Hn 1 k  ⊢ lm gam 1 1 (k + 1) = ↑(k + 1).factorial * Hn 1 (k + 1)
  | succ k l ih => rw [lm_rec _ _ _ l, ih]; simp [lm0, Hn, Finset.sum_range_succ, Nat.factorial_succ]; /-> ⊢ (↑k + 1) * (↑k.factorial * ∑ x ∈ Finset.range k, (↑x + 1)⁻¹) + ↑k.factorial = (↑k + 1) * ↑k.factorial * (∑ x ∈ Finset.range k, (↑x + 1)⁻¹ + (↑k + 1)⁻¹) -/ field_simp
lemma log_sq {x : ℝ} (h : 0 < x) : log x^2 ≤ x+x⁻¹-2 := by
  have : (log x/2)^2 ≤ sinh (log x/2)^2 := by rw [sq_le_sq, abs_sinh]; simp
  have c := cosh_two_mul (log x/2); rw [cosh_sq, show 2*(log x/2) = log x by ring, cosh_log h] at c; linarith
lemma lm2 (k) (l : 2 ≤ k) : lm gam 1 2 k = k.factorial*(Hn 1 k^2+π^2/6-Hn 2 k) := by
  obtain ⟨z,Z⟩ : ∃ z, ∀ k, 2 ≤ k → lm gam 1 2 k = k.factorial*(Hn 1 k^2+z-Hn 2 k) := by
    refine ⟨lm gam 1 2 2/2-Hn 1 2^2+Hn 2 2, fun k l => ?_⟩
    --> l✝ : 2 ≤ k✝
    --> ⊢ lm gam 1 2 k = ↑k.factorial * (Hn 1 k ^ 2 + (lm gam 1 2 2 / 2 - Hn 1 2 ^ 2 + Hn 2 2) - Hn 2 k)
    induction k, l using Nat.le_induction with
    --> l : 2 ≤ k✝
    --> ⊢ lm gam 1 2 2 = ↑(Nat.factorial 2) * (Hn 1 2 ^ 2 + (lm gam 1 2 2 / 2 - Hn 1 2 ^ 2 + Hn 2 2) - Hn 2 2)
    | base => simp; /-> ⊢ lm gam 1 2 2 = 2 * (Hn 1 2 ^ 2 + (lm gam 1 2 2 / 2 - Hn 1 2 ^ 2 + Hn 2 2) - Hn 2 2) -/ ring
    --> l✝ : 2 ≤ k✝¹
    --> ih : lm gam 1 2 k = ↑k.factorial * (Hn 1 k ^ 2 + (lm gam 1 2 2 / 2 - Hn 1 2 ^ 2 + Hn 2 2) - Hn 2 k)
    --> ⊢ lm gam 1 2 (k + 1) = ↑(k + 1).factorial * (Hn 1 (k + 1) ^ 2 + … - Hn 2 (k + 1))
    | succ k l ih => rw [lm_rec _ _ _ l, ih, lm1 k (by omega)]; simp [Hn, Finset.sum_range_succ, Nat.factorial_succ]; field_simp; ring
  have V k (l : 2 ≤ k) h : lm (gam+h) 1 2 k = k.factorial*((Hn 1 k+h)^2+z-Hn 2 k) := by
    simp [lm_sh _ _ _ _ l, Finset.sum_range_succ, lm0, lm1 k (by omega), Z k l]; /-> ⊢ h ^ 2 * ↑k.factorial + h * 2 * (↑k.factorial * Hn 1 k) + ↑k.factorial * (Hn 1 k ^ 2 + z - Hn 2 k) = … -/ ring
  have t : Tendsto (Hn 2) atTop (𝓝 (π^2/6)) := by
    have := ((hasSum_nat_add_iff' 1).2 hasSum_zeta_two).tendsto_sum_nat; unfold Hn; /-> this : Tendsto (fun n => ∑ i ∈ Finset.range n, 1 / ↑(i + 1) ^ 2) atTop (𝓝 (π ^ 2 / 6 - ∑ i ∈ Finset.range 1, 1 / ↑i ^ 2))  ⊢ Tendsto (fun k => ∑ i ∈ Finset.range k, 1 / (↑i + 1) ^ 2) atTop (𝓝 (π ^ 2 / 6)) -/ simpa using this
  rw [Z k l]; congr 3
  --> ⊢ z = π ^ 2 / 6
  refine le_antisymm (ge_of_tendsto (by simpa only [add_zero] using t.add tendsto_one_div_atTop_nhds_zero_nat) ?_) (le_of_tendsto t ?_) <;> filter_upwards [eventually_ge_atTop 2] with k l
  --> l✝ : 2 ≤ k✝  ⊢ z ≤ Hn 2 k + 1 / ↑k
  all_goals have f : (0:ℝ) < k.factorial := by positivity
  --> f : 0 < ↑k.factorial
  · have : lm (gam+(-gam-log k)) 1 2 k ≤ k.factorial*(1/k) := by
      rcases k with _|k; /-> l : 2 ≤ 0;  f : 0 < ↑(Nat.factorial 0)  ⊢ lm (gam + (-gam - log ↑0)) 1 2 0 ≤ ↑(Nat.factorial 0) * (1 / ↑0) -/ omega
      --> l : 2 ≤ k + 1;  f : 0 < ↑(k + 1).factorial
      --> ⊢ lm (gam + (-gam - log ↑(k + 1))) 1 2 (k + 1) ≤ ↑(k + 1).factorial * (1 / ↑(k + 1))
      have a := (int_pe (k+2) one_pos).const_mul (1/(k+1)); have b := (int_pe k one_pos).const_mul (k+1); have c := (int_pe (k+1) one_pos).const_mul 2
      --> a : Integrable (fun x => 1 / (↑k + 1) * (x ^ (k + 2) * rexp (-(1 * x)))) (volume.restrict (Ioi 0))
      --> b : Integrable (fun x => (↑k + 1) * (x ^ k * rexp (-(1 * x)))) (volume.restrict (Ioi 0))
      --> c : Integrable (fun x => 2 * (x ^ (k + 1) * rexp (-(1 * x)))) (volume.restrict (Ioi 0))
      refine (setIntegral_mono_on (ilog _ _ _ l 1 one_pos) ((a.fun_add b).sub c) measurableSet_Ioi fun s (p : 0 < s) => ?_).trans ?_
      --> s : ℝ;  p : 0 < s
      --> ⊢ s ^ (k + 1) * (log s + (gam + (-gam - log ↑(k + 1)))) ^ 2 * rexp (-(1 * s)) ≤ ((fun i => 1 / (↑k + 1) * (i ^ (k + 2) * rexp (-(1 * i))) + (↑k + 1) * (i ^ k * rexp (-(1 * i)))) - fun x => 2 * (x ^ (k + 1) * rexp (-(1 * x)))) s
      · rw [show log s+(gam+(-gam-log (k+1:ℕ))) = log (s/(k+1)) by rw [log_div p.ne' (by positivity)]; push_cast; /-> ⊢ log s + (gam + (-gam - log (↑k + 1))) = log s - log (↑k + 1) -/ ring]
        --> ⊢ s ^ (k + 1) * log (s / (↑k + 1)) ^ 2 * rexp (-(1 * s)) ≤ …
        grw [log_sq (by positivity)]; apply le_of_eq; simp; field_simp; /-> ⊢ s ^ (k + 1) * (s ^ 2 + (↑k + 1) ^ 2 - s * (↑k + 1) * 2) = s * (s ^ (k + 2) + (↑k + 1) ^ 2 * s ^ k - s ^ (k + 1) * (↑k + 1) * 2) -/ ring
      --> ⊢ ∫ (x : ℝ) in Ioi 0, ((fun i => 1 / (↑k + 1) * (i ^ (k + 2) * rexp (-(1 * i))) + (↑k + 1) * (i ^ k * rexp (-(1 * i)))) - fun x => 2 * (x ^ (k + 1) * rexp (-(1 * x)))) x ∂volume ≤ ↑(k + 1).factorial * (1 / ↑(k + 1))
      · rw [integral_sub' (a.fun_add b) c, integral_add a b]; simp only [integral_const_mul, ipe _ one_pos]
        --> ⊢ 1 / (↑k + 1) * (↑(k + 2).factorial / 1 ^ (k + 2 + 1)) + (↑k + 1) * (↑k.factorial / 1 ^ (k + 1)) - 2 * (↑(k + 1).factorial / 1 ^ (k + 1 + 1)) ≤ ↑(k + 1).factorial * (1 / ↑(k + 1))
        apply le_of_eq; simp [Nat.factorial_succ]; field_simp; /-> ⊢ ↑k + 1 + 1 + (↑k + 1) - (↑k + 1) * 2 = 1 -/ ring
    rw [V k l] at this; /-> this : ↑k.factorial * ((Hn 1 k + (-gam - log ↑k)) ^ 2 + z - Hn 2 k) ≤ ↑k.factorial * (1 / ↑k) -/ linarith [le_of_mul_le_mul_left this f, sq_nonneg (Hn 1 k+(-gam-log k))]
  --> f : 0 < ↑k.factorial  ⊢ Hn 2 k ≤ z
  · have : 0 ≤ lm (gam+ -Hn 1 k) 1 2 k := setIntegral_nonneg measurableSet_Ioi fun s (p : 0 < s) => by positivity
    rw [V k l] at this; /-> this : 0 ≤ ↑k.factorial * ((Hn 1 k + -Hn 1 k) ^ 2 + z - Hn 2 k) -/ simpa using nonneg_of_mul_nonneg_right this f
def rm (j k : ℕ) (c : ℝ) := k.factorial/c^(k+1)*((Hn 1 k-log c)^j+if j = 2 then π^2/6-Hn 2 k else 0)
lemma lm_eq {j k : ℕ} {c : ℝ} (a : j ≤ 2) (b : 2 ≤ k) (h : 0 < c) : lm gam c j k = rm j k c := by
  have : lm (gam+ -log c) 1 j k = c^(k+1)*lm gam c j k := by
    have := integral_comp_mul_left_Ioi' (fun s => s^k*(log s+(gam+ -log c))^j*exp (-(1*s))) 0 h
    --> this : c • ∫ (x : ℝ) in Ioi 0, (c * x) ^ k * (log (c * x) + (gam + -log c)) ^ j * rexp (-(1 * (c * x))) = ∫ (x : ℝ) in Ioi (c * 0), x ^ k * (log x + (gam + -log c)) ^ j * rexp (-(1 * x))
    rw [mul_zero] at this; rw [lm, ← this, lm, smul_eq_mul, ← integral_const_mul, ← integral_const_mul]
    --> this : … = ∫ (x : ℝ) in Ioi 0, …
    --> ⊢ ∫ (a : ℝ) in Ioi 0, c * ((c * a) ^ k * (log (c * a) + (gam + -log c)) ^ j * rexp (-(1 * (c * a)))) = ∫ (a : ℝ) in Ioi 0, c ^ (k + 1) * (a ^ k * (log a + gam) ^ j * rexp (-(c * a)))
    refine setIntegral_congr_fun measurableSet_Ioi fun s (p : 0 < s) => ?_
    --> s : ℝ;  p : 0 < s
    --> ⊢ c * ((c * s) ^ k * (log (c * s) + (gam + -log c)) ^ j * rexp (-(1 * (c * s)))) = c ^ (k + 1) * (s ^ k * (log s + gam) ^ j * rexp (-(c * s)))
    simp only [log_mul h.ne' p.ne']; /-> ⊢ c * ((c * s) ^ k * (log c + log s + (gam + -log c)) ^ j * rexp (-(1 * (c * s)))) = … -/ ring_nf
  rw [lm_sh _ _ _ _ (by omega)] at this
  --> this : ∑ i ∈ Finset.range (j + 1), (-log c) ^ (j - i) * ↑(j.choose i) * lm gam 1 i k = c ^ (k + 1) * lm gam c j k
  rw [rm, div_mul_eq_mul_div, eq_div_iff (by positivity), mul_comm, ← this]
  --> ⊢ ∑ i ∈ Finset.range (j + 1), (-log c) ^ (j - i) * ↑(j.choose i) * lm gam 1 i k = ↑k.factorial * ((Hn 1 k - log c) ^ j + if j = 2 then π ^ 2 / 6 - Hn 2 k else 0)
  interval_cases j <;> simp [Finset.sum_range_succ, lm0, lm1 k (by omega), lm2 k b] <;> ring
end Li
end
-- uses C
-- uses D
-- uses N
noncomputable section
open MeasureTheory Filter Topology Real Numerics
open Finset (range sum_congr sum_range_succ mul_sum sum_mul sum_add_distrib mem_range)
namespace Li
abbrev p1 : E2 →L[ℝ] Space := .fst ℝ _ _
abbrev p2 : E2 →L[ℝ] Space := .snd ℝ _ _
instance : Geo E2 := ⟨Fin 3, ![p1,p2,p1-p2], fun a x => by
  --> ⊢ ∃ a_1, (![p1, p2, p1 - p2] a) a_1 = x
  fin_cases a; exact ⟨(x,0),rfl⟩; exact ⟨(0,x),rfl⟩; /-> ⊢ ∃ a, (![p1, p2, p1 - p2] ((fun i => i) ⟨2, ⋯⟩)) a = x -/ exact ⟨(x,0),by simp⟩⟩
instance : (volume : Measure E2).IsAddHaarMeasure := Measure.prod.instIsAddHaarMeasure _ _
lemma l1 : Len fun x : E2 => ‖x.1‖ := len (E := E2) (0 : Fin 3)
lemma l2 : Len fun x : E2 => ‖x.2‖ := len (E := E2) (1 : Fin 3)
lemma lu : Len uu := len (E := E2) (2 : Fin 3)
lemma ls : Len ss := l1.add l2
lemma m1 : Mor p1 := fun _ => ⟨(0 : Fin 3), fun _ => rfl⟩
lemma m2 : Mor p2 := fun _ => ⟨(1 : Fin 3), fun _ => rfl⟩
lemma U.ps {x : E2} (u : U x) : 0 < ‖x.1‖ ∧ 0 < ‖x.2‖ ∧ 0 < uu x ∧ 0 < ss x := ⟨l1.p x u, l2.p x u, lu.p x u, ls.p x u⟩
lemma txi : T 0 0 xi := ls.div lu fun x => norm_sub_le _ _
lemma tta : T 0 0 ta := ((ls.div l1 (by simp [ss])).sub (ls.div l2 (by simp [ss]))).cg fun x _ => sub_div _ _ _
lemma ttu : T 0 0 fun x : E2 => (‖x.1‖-‖x.2‖)/uu x := by
  refine .ind (fun x u => ((l1.t.sub l2.t).sm x u).div (lu.t.sm x u) (lu.p x u).ne') (.ofC 1 fun x u => ?_)
    fun k v i => .div lu.t.sm (l1.t.sub l2.t).sm lu.p (lu.inv k) (lu.d v k) ((((l1.d v).sub (l2.d v)).cg fun x u => D_of ((l1.t.df u).hasFDerivAt.sub (l2.t.df u).hasFDerivAt) v) k) i
  --> x : E2;  u : U x  ⊢ |(‖x.1‖ - ‖x.2‖) / uu x| ≤ 1 * rexp (-0 x)
  simp [abs_div, abs_of_pos (lu.p x u), div_le_one (lu.p x u)]; /-> ⊢ |‖x.1‖ - ‖x.2‖| ≤ uu x -/ exact abs_norm_sub_norm_le _ _
lemma tW : T 1 0 Wt := ((lu.inv.cm 4).add ((l2.inv.sub l1.inv).ml ttu)).cg fun x u => by
  --> ⊢ Wt x = 4 * (uu x)⁻¹ + (‖x.2‖⁻¹ - ‖x.1‖⁻¹) * ((‖x.1‖ - ‖x.2‖) / uu x)
  obtain ⟨a,b,c,d⟩ := u.ps; unfold Wt ss; field_simp; /-> a : 0 < ‖x.1‖;  b : 0 < ‖x.2‖;  c : 0 < uu x;  d : 0 < ss x  ⊢ (‖x.1‖ + ‖x.2‖) ^ 2 = ‖x.1‖ * ‖x.2‖ * 4 + (‖x.1‖ - ‖x.2‖) ^ 2 -/ ring
lemma T.tn {n m} {f g : Space → ℝ} (a : Dc n f) (b : Dc m g) : Dc (n+m) fun x : E2 => f x.1*g x.2 :=
  ((T.pull a p1 m1).mul (T.pull b p2 m2)).rt fun x => by simp [Prod.norm_def, ← add_div]; gcongr; /-> ⊢ max ‖x.1‖ ‖x.2‖ ≤ ‖x.1‖ + ‖x.2‖ -/ simp
def mn (A b : ℝ) (j k m n : ℕ) (x : E2) := ss x^k*(log (ss x)+gam)^j*xi x^m*ta x^n*exp (-((A+b*ta x)*ss x))
lemma tmn {A b : ℝ} {j k : ℕ} (m n) (h : |b|+1/4 ≤ A) (l : j ≤ k) : Dc 0 (mn A b j k m n) := by
  obtain ⟨k,rfl⟩ := Nat.exists_eq_add_of_le l
  --> l : j ≤ j + k  ⊢ Dc 0 (mn A b j (j + k) m n)
  refine (((((ls.t.pow k).ml ((ls.log.add (ls.t.ml (.const gam))).pow j)).ml (txi.pow m)).ml (tta.pow n)).lm (((l1.t.cm (A+b)).add (l2.t.cm (A-b))).exp.rt fun x => ?_)).cg fun x u => ?_
  --> x : E2  ⊢ ‖x‖ / 4 ≤ (A + b) * ‖x.1‖ + (A - b) * ‖x.2‖
  · have : ‖x‖ ≤ ‖x.1‖+‖x.2‖ := by simp [Prod.norm_def]
    nlinarith [norm_nonneg x.1, norm_nonneg x.2, le_abs_self b, neg_abs_le b]
  --> x : E2;  u : U x
  --> ⊢ mn A b j (j + k) m n x = ss x ^ k * (ss x * log (ss x) + ss x * gam) ^ j * xi x ^ m * ta x ^ n * rexp (-((A + b) * ‖x.1‖ + (A - b) * ‖x.2‖))
  · have := ls.p x u
    --> this : 0 < ss x
    rw [mn, ← mul_add, mul_pow, show (A+b*ta x)*ss x = (A+b)*‖x.1‖+(A-b)*‖x.2‖ by unfold ta; field_simp; unfold ss; ring]; /-> ⊢ ss x ^ (j + k) * (log (ss x) + gam) ^ j * xi x ^ m * ta x ^ n * … = ss x ^ k * (ss x ^ j * (log (ss x) + gam) ^ j) * xi x ^ m * ta x ^ n * rexp (-((A + b) * ‖x.1‖ + (A - b) * ‖x.2‖)) -/ ring
lemma rmo_eq (j k c) : rmo j k c = rm j k c := rfl
lemma rm_cont {A b : ℝ} (h : |b| < A) (j k) : ContinuousOn (fun t => rm j k (A+b*t)) (Set.Icc (-1) 1) ∧ ∀ t ∈ Set.Icc (-1:ℝ) 1, 0 < A+b*t := by
  have p : ∀ t ∈ Set.Icc (-1:ℝ) 1, 0 < A+b*t := fun t k => by
    --> t : ℝ;  k : t ∈ Set.Icc (-1) 1
    have : |b*t| ≤ |b| := by grw [abs_mul, abs_le.2 k]; /-> ⊢ |b| * 1 ≤ |b| -/ simp
    linarith [neg_abs_le (b*t)]
  refine ⟨fun t k => ContinuousAt.continuousWithinAt ?_, p⟩
  --> t : ℝ;  k : t ∈ Set.Icc (-1) 1  ⊢ ContinuousAt (fun t => rm j k✝ (A + b * t)) t
  have := p t k; unfold rm; /-> this : 0 < A + b * t  ⊢ ContinuousAt (fun t => ↑k✝.factorial / (A + b * t) ^ (k✝ + 1) * ((Hn 1 k✝ - log (A + b * t)) ^ j + if j = 2 then π ^ 2 / 6 - Hn 2 k✝ else 0)) t -/ fun_prop (disch := positivity)
lemma prim_d {j : ℕ} (l : j < 2) (k i) {z : ℝ} (h : 0 < z) : HasDerivAt (prim j k i) (z^i*rm j k z) z := by
  have L := hasDerivAt_log h.ne'
  --> L : HasDerivAt log z⁻¹ z
  have P : HasDerivAt (fun z : ℝ => z^i/z^k) ((i-k)*z^i/z^k/z) z := ((hasDerivAt_pow i z).div (hasDerivAt_pow k z) (by positivity)).congr_deriv (by
    --> ⊢ (↑i * z ^ (i - 1) * z ^ k - z ^ i * (↑k * z ^ (k - 1))) / (z ^ k) ^ 2 = (↑i - ↑k) * z ^ i / z ^ k / z
    cases i <;> cases k <;> simp <;> field_simp <;> ring)
  unfold prim rm; rw [show hn = Hn from rfl]
  --> ⊢ HasDerivAt (fun z => ↑k.factorial * if i = k then if j = 0 then log z else Hn 1 k * log z - log z ^ 2 / 2 else z ^ i / z ^ k / (↑i - ↑k) * if j = 0 then 1 else Hn 1 k - log z + 1 / (↑i - ↑k)) (z ^ i * (↑k.factorial / z ^ (k + 1) * ((Hn 1 k - log z) ^ j + if j = 2 then π ^ 2 / 6 - Hn 2 k else 0))) z
  by_cases e : i = k
  --> e : i = k
  · interval_cases j <;> simp only [e, if_true, one_ne_zero, if_false]
    --> l : 0 < 2
    --> ⊢ HasDerivAt (fun z => ↑k.factorial * log z) (z ^ k * (↑k.factorial / z ^ (k + 1) * ((Hn 1 k - log z) ^ 0 + if 0 = 2 then π ^ 2 / 6 - Hn 2 k else 0))) z
    · exact (L.const_mul _).congr_deriv (by simp; field_simp; /-> ⊢ z ^ (k + 1) = z * z ^ k -/ ring)
    --> l : 1 < 2
    --> ⊢ HasDerivAt (fun z => ↑k.factorial * (Hn 1 k * log z - log z ^ 2 / 2)) (z ^ k * (↑k.factorial / z ^ (k + 1) * ((Hn 1 k - log z) ^ 1 + if 1 = 2 then π ^ 2 / 6 - Hn 2 k else 0))) z
    · exact (((L.const_mul _).sub ((L.pow 2).div_const 2)).const_mul _).congr_deriv (by simp; field_simp; /-> ⊢ (Hn 1 k - log z) * z ^ (k + 1) = z * (Hn 1 k - log z) * z ^ k -/ ring)
  --> e : ¬i = k
  · have : (i:ℝ)-k ≠ 0 := sub_ne_zero.2 (mod_cast e)
    interval_cases j <;> simp only [e, if_true, one_ne_zero, if_false]
    --> l : 0 < 2
    --> ⊢ HasDerivAt (fun z => ↑k.factorial * (z ^ i / z ^ k / (↑i - ↑k) * 1)) (z ^ i * (↑k.factorial / z ^ (k + 1) * ((Hn 1 k - log z) ^ 0 + if 0 = 2 then π ^ 2 / 6 - Hn 2 k else 0))) z
    · exact (((P.div_const _).mul_const _).const_mul _).congr_deriv (by simp; field_simp; /-> ⊢ z ^ (k + 1) = z ^ k * z -/ ring)
    --> l : 1 < 2
    --> ⊢ HasDerivAt (fun z => ↑k.factorial * (z ^ i / z ^ k / (↑i - ↑k) * (Hn 1 k - log z + 1 / (↑i - ↑k)))) (z ^ i * (↑k.factorial / z ^ (k + 1) * ((Hn 1 k - log z) ^ 1 + if 1 = 2 then π ^ 2 / 6 - Hn 2 k else 0))) z
    · exact (((P.div_const _).mul ((L.const_sub _).add_const _)).const_mul _).congr_deriv (by simp; field_simp; /-> ⊢ ((↑i - ↑k) * (Hn 1 k - log z) + 1 + -1) * z ^ (k + 1) = (↑i - ↑k) * z ^ k * z * (Hn 1 k - log z) -/ ring)
lemma tmo_int {A b : ℝ} (h : |b| < A) (j k n : ℕ) : IntervalIntegrable (fun t => t^n*rm j k (A+b*t)) volume 0 1 :=
  ContinuousOn.intervalIntegrable_of_Icc (by simp) ((continuousOn_pow n).mul ((rm_cont h j k).1.mono (by grind)))
lemma tmo_eq {A b : ℝ} (h : |b| < A) {j : ℕ} (l : j < 2 ∨ b = 0) (k n : ℕ) : ∫ t in 0..1, t^n*rm j k (A+b*t) = tmo A b j k n := by
  by_cases e : b = 0
  --> e : b = 0
  · simp [tmo,e,rmo_eq]; /-> ⊢ (↑n + 1)⁻¹ * rm j k A = rm j k A / (↑n + 1) -/ ring
  --> e : ¬b = 0
  rw [intervalIntegral.integral_eq_sub_of_hasDerivAt (f := fun t => ∑ i ∈ range (n+1), n.choose i*(-A)^(n-i)/b^(n+1)*prim j k i (A+b*t)) _ (tmo_int h j k n)]
  --> ⊢ ∑ i ∈ range (n + 1), ↑(n.choose i) * (-A) ^ (n - i) / b ^ (n + 1) * prim j k i (A + b * 1) - ∑ i ∈ range (n + 1), ↑(n.choose i) * (-A) ^ (n - i) / b ^ (n + 1) * prim j k i (A + b * 0) = tmo A b j k n
  · simp [tmo,e,mul_sub]
  --> ⊢ ∀ x ∈ Set.uIcc 0 1, HasDerivAt (fun t => ∑ i ∈ range (n + 1), ↑(n.choose i) * (-A) ^ (n - i) / b ^ (n + 1) * prim j k i (A + b * t)) (x ^ n * rm j k (A + b * x)) x
  intro t m
  --> t : ℝ;  m : t ∈ Set.uIcc 0 1  ⊢ HasDerivAt … (t ^ n * rm j k (A + b * t)) t
  refine (HasDerivAt.fun_sum fun i _ => ((prim_d (l.resolve_right e) k i ((rm_cont h j k).2 t (by simp at m; grind))).comp t (((hasDerivAt_id' t).const_mul b).const_add A)).const_mul _).congr_deriv ?_
  --> ⊢ ∑ i ∈ range (n + 1), … * ((A + b * t) ^ i * rm j k (A + b * t) * (b * 1)) = t ^ n * rm j k (A + b * t)
  rw [show t^n = (A+b*t+ -A)^n/b^n by simp [mul_pow,e], add_pow, Finset.sum_div, sum_mul]
  --> ⊢ … = ∑ i ∈ range (n + 1), (A + b * t) ^ i * (-A) ^ (n - i) * ↑(n.choose i) / b ^ n * rm j k (A + b * t)
  exact sum_congr rfl fun _ _ => by field_simp; /-> x✝ : x✝¹ ∈ range (n + 1)  ⊢ ↑(n.choose x✝¹) * (-A) ^ (n - x✝¹) * b * (A + b * t) ^ x✝¹ * rm j k (A + b * t) * b ^ n = ↑(n.choose x✝¹) * (-A) ^ (n - x✝¹) * b ^ (n + 1) * (A + b * t) ^ x✝¹ * rm j k (A + b * t) -/ ring
def IW (f : E2 → ℝ) := ∫ x, Wt x*f x
lemma mom_eq {A b : ℝ} {j k : ℕ} (m n) (h : |b|+1/4 ≤ A) (l : j ≤ k) (j2 : j ≤ 2) (o : j < 2 ∨ b = 0) : IW (mn A b j k m n) = mom A b j k m n := by
  have H : |b| < A := by linarith
  have e x : Wt x*mn A b j k m n x = Wt x*xi x^m*(ta x^n*(ss x^k*(log (ss x)+gam)^j*exp (-((A+b*ta x)*ss x)))) := by unfold mn; /-> ⊢ Wt x * (ss x ^ k * (log (ss x) + gam) ^ j * xi x ^ m * ta x ^ n * rexp (-((A + b * ta x) * ss x))) = … -/ ring
  have i := (tW.lm (tmn m n h l)).int
  --> i : Integrable (fun x => Wt x * mn A b j k m n x) volume
  simp only [IW, e] at i ⊢
  --> i : Integrable (fun x => Wt x * xi x ^ m * (ta x ^ n * (ss x ^ k * (log (ss x) + gam) ^ j * rexp (-((A + b * ta x) * ss x))))) volume
  --> ⊢ ∫ (x : E2), Wt x * xi x ^ m * (ta x ^ n * (ss x ^ k * (log (ss x) + gam) ^ j * rexp (-((A + b * ta x) * ss x)))) = mom A b j k m n
  rw [ihyl m (fun t s => t^n*(s^k*(log s+gam)^j*exp (-((A+b*t)*s)))) i (by fun_prop)]
  --> ⊢ ∫ (t : ℝ) in -1..1, omg m t * ∫ (s : ℝ) in Set.Ioi 0, s ^ 4 * (t ^ n * (s ^ k * (log s + gam) ^ j * rexp (-((A + b * t) * s)))) = mom A b j k m n
  let G (b t : ℝ) := omg m t*(t^n*rm j (k+4) (A+b*t))
  have c : ContinuousOn (G b) (Set.Icc (-1) 1) := .mul (by unfold omg; fun_prop) ((continuousOn_pow n).mul (rm_cont H _ _).1)
  have P b (H : |b| < A) (o : j < 2 ∨ b = 0) : ∫ t in 0..1, G b t = 4*π^2/(m+1)*(tmo A b j (k+4) n-tmo A b j (k+4) (n+m+1)) := by
    rw [← tmo_eq H o, ← tmo_eq H o, ← intervalIntegral.integral_sub (tmo_int H ..) (tmo_int H ..), ← intervalIntegral.integral_const_mul]
    --> ⊢ ∫ (t : ℝ) in 0..1, G b t = ∫ (x : ℝ) in 0..1, 4 * π ^ 2 / (↑m + 1) * (x ^ n * rm j (k + 4) (A + b * x) - x ^ (n + m + 1) * rm j (k + 4) (A + b * x))
    exact intervalIntegral.integral_congr fun t h => by simp at h; simp only [G, omg, abs_of_nonneg h.1]; /-> t : ℝ;  h : 0 ≤ t ∧ t ≤ 1  ⊢ 4 * π ^ 2 / (↑m + 1) * (1 - t ^ (m + 1)) * (t ^ n * rm j (k + 4) (A + b * t)) = 4 * π ^ 2 / (↑m + 1) * (t ^ n * rm j (k + 4) (A + b * t) - t ^ (n + m + 1) * rm j (k + 4) (A + b * t)) -/ ring
  have N : ∫ t in (-1)..0, G b t = (-1)^n*∫ t in 0..1, G (-b) t := by
    have := intervalIntegral.integral_comp_neg (a := 0) (b := 1) (G b); rw [neg_zero] at this
    --> this : ∫ (x : ℝ) in 0..1, G b (-x) = ∫ (x : ℝ) in -1..0, G b x
    rw [← this, ← intervalIntegral.integral_const_mul]; congr 1; ext t; simp [G,omg,neg_pow t]; /-> t : ℝ  ⊢ 4 * π ^ 2 / (↑m + 1) * (1 - |t| ^ (m + 1)) * ((-1) ^ n * t ^ n * rm j (k + 4) (A + -(b * t))) = (-1) ^ n * (4 * π ^ 2 / (↑m + 1) * (1 - |t| ^ (m + 1)) * (t ^ n * rm j (k + 4) (A + -(b * t)))) -/ ring
  rw [intervalIntegral.integral_congr (g := G b), ← intervalIntegral.integral_add_adjacent_intervals (b := 0) ((c.mono (by grind)).intervalIntegrable_of_Icc (by simp)) ((c.mono (by grind)).intervalIntegrable_of_Icc (by simp)), N, P b H o, P (-b) (by simpa) (by simpa using o), mom]
  --> ⊢ (-1) ^ n * (4 * π ^ 2 / (↑m + 1) * (tmo A (-b) j (k + 4) n - tmo A (-b) j (k + 4) (n + m + 1))) + 4 * π ^ 2 / (↑m + 1) * (tmo A b j (k + 4) n - tmo A b j (k + 4) (n + m + 1)) = 4 * π ^ 2 / (↑m + 1) * (tmo A b j (k + 4) n - tmo A b j (k + 4) (n + m + 1) + (-1) ^ n * (tmo A (-b) j (k + 4) n - tmo A (-b) j (k + 4) (n + m + 1)))
  · ring
  --> ⊢ Set.EqOn (fun t => …) (G b) (Set.uIcc (-1) 1)
  intro t h; simp only [G]; congr 1
  --> t : ℝ;  h : t ∈ Set.uIcc (-1) 1  ⊢ … = t ^ n * rm j (k + 4) (A + b * t)
  rw [← lm_eq j2 (by omega) ((rm_cont H j k).2 t (by simpa using h)), lm, ← integral_const_mul]; congr 1; ext; /-> ⊢ x✝ ^ 4 * (t ^ n * (x✝ ^ k * (log x✝ + gam) ^ j * rexp (-((A + b * t) * x✝)))) = t ^ n * (x✝ ^ (k + 4) * (log x✝ + gam) ^ j * rexp (-((A + b * t) * x✝))) -/ ring
lemma mom0 (A j k m) {n} (h : Even n) : mom A 0 j k m n = 8*π^2*rm j (k+4) A/(n+1)/(m+n+2) := by
  simp [mom,tmo,h.neg_one_pow,rmo_eq]; field_simp; /-> ⊢ 4 * rm j (k + 4) A * (↑n + ↑m + 1 + 1 - (↑n + 1)) * (1 + 1) * (↑m + ↑n + 2) = (↑m + 1) * rm j (k + 4) A * (↑n + ↑m + 1 + 1) * 8 -/ ring
def BW (e : ℕ) := pot (fun x => Wt x*ss x^e) (tW.ml (ls.t.pow e))
lemma BW_mn (e A b j k m n A' b' j' k' m' n' p q) : BW e ⟨mn A b j k m n,p⟩ ⟨mn A' b' j' k' m' n',q⟩ = IW (mn (A+A') (b+b') (j+j') (e+k+k') (m+m') (n+n')) :=
  intU fun x _ => by simp only [mn, add_mul, neg_add, exp_add, pow_add]; ring
lemma al0 (w) : 1/2 ≤ al w := by unfold al; /-> ⊢ 1 / 2 ≤ if w = 0 then 15 / 16 else 9 / 16 -/ split_ifs <;> norm_num
lemma nu0 (w) : 1/2 ≤ nu w ∧ nu w ≤ 1 := by unfold nu; /-> ⊢ (1 / 2 ≤ if w = 0 then 1 else 1 / 2) ∧ (if w = 0 then 1 else 1 / 2) ≤ 1 -/ split_ifs <;> norm_num
lemma sb0 (w z) : |sb w z|+1/4 ≤ sA w := by have := nu0 w; simp [sb,sA,abs_div]; /-> this : 1 / 2 ≤ nu w ∧ nu w ≤ 1  ⊢ |nu w - 1| / 2 + 4⁻¹ ≤ (1 + nu w) / 2 -/ grind
def bF (w j k d i : ℕ) : DD E2 := ⟨mn (al w) 0 j (k+j) (d-dg w i) (dg w i), tmn _ _ (by simp; linarith [al0 w]) (by simp)⟩
def bS (w q z h : ℕ) : DD E2 := ⟨mn (sA w) (sb w z) 0 (sk q h) q (sn h), tmn _ _ (sb0 w z) (by simp)⟩
def src (w) := ∑ q ∈ range 2, ∑ z ∈ range 2, ∑ h ∈ range 6, sc w q z h • bS w q z h
abbrev Arr := ℕ → ℕ → ℕ → ℕ → ℝ
def Ar (w) (X : Arr) := ∑ j ∈ range 2, ∑ k ∈ range NK, ∑ d ∈ range (dl w k), ∑ i ∈ range (d/2+1), X j k d i • bF w j k d i
lemma BW_ss (w e) : BW e (src w) (src w) = self w e := by
  have this (q z h Q Z H) : BW e (bS w q z h) (bS w Q Z H) = _ := (BW_mn ..).trans (mom_eq _ _ (by linarith [sb0 w z, sb0 w Z, abs_add_le (sb w z) (sb w Z)]) (by simp) (by simp) (by simp))
  --> this : ∀ (q z h Q Z H : ℕ), ((BW e) (bS w q z h)) (bS w Q Z H) = mom (sA w + sA w) (sb w z + sb w Z) (0 + 0) (e + sk q h + sk Q H) (q + Q) (sn h + sn H)
  nth_rw 1 [src]; simp only [map_sum, LinearMap.sum_apply, map_smul, LinearMap.smul_apply]
  --> ⊢ ∑ x ∈ range 2, ∑ x_1 ∈ range 2, ∑ x_2 ∈ range 6, sc w x x_1 x_2 • ((BW e) (bS w x x_1 x_2)) (src w) = self w e
  simp only [src, map_sum, map_smul, this, smul_eq_mul, self]
lemma BW_bs {w e j k d i} (l : j < 2) (o : dg w i ≤ d) : BW e (bF w j k d i) (src w) = 4*π^2*ZZ w j (e+(k+j)) d i := by
  have this (q z h) : BW e (bF w j k d i) (bS w q z h) = _ := (BW_mn ..).trans (mom_eq _ _ (by rw [zero_add]; linarith [sb0 w z, al0 w]) (by omega) (by omega) (.inl l))
  --> this : ∀ (q z h : ℕ), ((BW e) (bF w j k d i)) (bS w q z h) = mom (al w + sA w) (0 + sb w z) (j + 0) (e + (k + j) + sk q h) (d - dg w i + q) (dg w i + sn h)
  have t z j k n : TM w z j k n = tmo (al w+sA w) (sb w z) j k n := by by_cases h : sb w z = 0 <;> simp [TM,tmo,BN,PR,h]
  simp only [src, map_sum, map_smul, this, smul_eq_mul, ZZ, SU, ← Finset.sum_sub_distrib, Finset.sum_div, mul_sum, t]
  refine sum_congr rfl fun q _ => sum_congr rfl fun z m => sum_congr rfl fun h _ => ?_
  --> q : ℕ;  x✝¹ : q ∈ range 2;  z : ℕ;  m : z ∈ range 2;  h : ℕ;  x✝ : h ∈ range 6  ⊢ (long)
  have a : sb w (1-z) = -sb w z := by simp at m; /-> m : z ≤ 1 -/ interval_cases z <;> simp [sb] <;> ring
  have b : (-1:ℝ)^dg w i = sg w := by simp [dg,sg,pow_add]
  rw [mom, a, pow_add (-1), b, show dg w i+sn h+(d-dg w i+q)+1 = d+q+1+sn h by omega]
  simp only [zero_add, add_zero]; push_cast; ring
lemma BW_bb {w e j k d i J K D I} (l : j < 2) (L : J < 2) (o : dg w i ≤ d) (O : dg w I ≤ D) :
    BW e (bF w j k d i) (bF w J K D I) = 8*π^2*RR w (j+J) (e+(k+j)+(K+J)+4)/(dg w i+dg w I+1 : ℕ)/(d+D+2 : ℕ) := by
  refine (BW_mn ..).trans ?_
  --> ⊢ IW (mn (al w + al w) (0 + 0) (j + J) (e + (k + j) + (K + J)) (d - dg w i + (D - dg w I)) (dg w i + dg w I)) = …
  rw [add_zero, mom_eq _ _ (by simp; linarith [al0 w]) (by omega) (by omega) (by simp), mom0 _ _ _ _ ⟨i+I+w/2, by unfold dg; ring⟩, RR, rmo_eq]
  --> ⊢ 8 * π ^ 2 * rm (j + J) (e + (k + j) + (K + J) + 4) (al w + al w) / (↑(dg w i + dg w I) + 1) / (↑(d - dg w i + (D - dg w I)) + ↑(dg w i + dg w I) + 2) = 8 * π ^ 2 * rm (j + J) (e + (k + j) + (K + J) + 4) (al w + al w) / ↑(dg w i + dg w I + 1) / ↑(d + D + 2)
  push_cast [o,O]; congr 1; /-> ⊢ ↑d - ↑(dg w i) + (↑D - ↑(dg w I)) + (↑(dg w i) + ↑(dg w I)) + 2 = ↑d + ↑D + 2 -/ ring
def Sp (w) (X : Arr) := ∀ j < 2, ∀ k < NK, dl w k ≤ ND ∧ ∀ d < ND, ∀ i < NI, X j k d i = 0 ∨ dg w i ≤ d ∧ d < dl w k
lemma Sp.o {w X j k d i} (s : Sp w X) (a : j ∈ range 2) (b : k ∈ range NK) (c : d ∈ range (dl w k)) (e : i ∈ range (d/2+1)) : X j k d i = 0 ∨ dg w i ≤ d := by
  rw [mem_range] at *
  --> a : j < 2;  b : k < NK;  c : d < dl w k;  e : i < d / 2 + 1
  obtain ⟨l,h⟩ := s j a k b; unfold ND at *
  --> l : dl w k ≤ 2 * NI;  h : ∀ d < 2 * NI, ∀ i < NI, X j k d i = 0 ∨ dg w i ≤ d ∧ d < dl w k
  exact (h d (by omega) i (by omega)).imp_right And.left
lemma BW_as {w X} (s : Sp w X) (e) : BW e (Ar w X) (src w) = 4*π^2*∑ j ∈ range 2, ∑ k ∈ range NK, ∑ d ∈ range (dl w k), ∑ i ∈ range (d/2+1), X j k d i*ZZ w j (e+(k+j)) d i := by
  simp only [Ar, map_sum, LinearMap.sum_apply, map_smul, LinearMap.smul_apply, mul_sum, smul_eq_mul]
  --> ⊢ ∑ x ∈ range 2, ∑ x_1 ∈ range NK, ∑ x_2 ∈ range (dl w x_1), ∑ x_3 ∈ range (x_2 / 2 + 1), X x x_1 x_2 x_3 * ((BW e) (bF w x x_1 x_2 x_3)) (src w) = ∑ x ∈ range 2, ∑ x_1 ∈ range NK, ∑ x_2 ∈ range (dl w x_1), ∑ i ∈ range (x_2 / 2 + 1), 4 * π ^ 2 * (X x x_1 x_2 i * ZZ w x (e + (x_1 + x)) x_2 i)
  congr! 4 with j a k b d c i f
  --> j : ℕ;  a : j ∈ range 2;  k : ℕ;  b : k ∈ range NK;  d : ℕ;  c : d ∈ range (dl w k);  i : ℕ
  --> f : i ∈ range (d / 2 + 1)
  --> ⊢ X j k d i * ((BW e) (bF w j k d i)) (src w) = 4 * π ^ 2 * (X j k d i * ZZ w j (e + (k + j)) d i)
  rcases s.o a b c f with h | h; simp [h]; rw [BW_bs (mem_range.1 a) h]; /-> h : dg w i ≤ d  ⊢ X j k d i * (4 * π ^ 2 * ZZ w j (e + (k + j)) d i) = 4 * π ^ 2 * (X j k d i * ZZ w j (e + (k + j)) d i) -/ ring
def An (w) (X : Arr) (j k) := ∑ d ∈ range (dl w k), ∑ i ∈ range (d/2+1), X j k d i • bF w j k d i
lemma BW_an {w X j k J K} (s : Sp w X) (t : Sp w (XN w)) (e) (a : j ∈ range 2) (b : k ∈ range NK) (A : J ∈ range 2) (B : K ∈ range NK) :
    BW e (An w X j k) (An w (XN w) J K) = 8*π^2*(RR w (j+J) (e+(k+j)+(K+J)+4)*∑ d ∈ range (dl w k), ∑ i ∈ range (d/2+1), X j k d i*G2 w J K d i) := by
  rw [An]; simp only [map_sum, LinearMap.sum_apply, map_smul, LinearMap.smul_apply, mul_sum]
  --> ⊢ ∑ x ∈ range (dl w k), ∑ x_1 ∈ range (x / 2 + 1), X j k x x_1 • ((BW e) (bF w j k x x_1)) (An w (XN w) J K) = ∑ x ∈ range (dl w k), ∑ i ∈ range (x / 2 + 1), 8 * π ^ 2 * (… * (X j k x i * G2 w J K x i))
  congr! 2 with d c i f
  --> d : ℕ;  c : d ∈ range (dl w k);  i : ℕ;  f : i ∈ range (d / 2 + 1)
  --> ⊢ X j k d i • ((BW e) (bF w j k d i)) (An w (XN w) J K) = 8 * π ^ 2 * (… * (X j k d i * G2 w J K d i))
  rcases s.o a b c f with h | h; /-> h : X j k d i = 0 -/ simp [h]
  --> h : dg w i ≤ d
  rw [G2, if_pos (by unfold dg at h; /-> h : 2 * i + w / 2 ≤ d  ⊢ 2 * i ≤ d -/ omega)]
  --> ⊢ … = 8 * π ^ 2 * (… * (X j k d i * ∑ D ∈ range (dl w K), G1 w J K i D / ↑(d + D + 2)))
  simp only [An, map_sum, map_smul, mul_sum, smul_eq_mul]; refine sum_congr rfl fun D C => ?_
  --> D : ℕ;  C : D ∈ range (dl w K)
  --> ⊢ ∑ i_1 ∈ range (D / 2 + 1), X j k d i * (XN w J K D i_1 * ((BW e) (bF w j k d i)) (bF w J K D i_1)) = 8 * π ^ 2 * (… * (X j k d i * (G1 w J K i D / ↑(d + D + 2))))
  simp only [G1, if_pos (mem_range.1 C), Finset.sum_div, mul_sum]; refine sum_congr rfl fun I F => ?_
  --> I : ℕ;  F : I ∈ range (D / 2 + 1)
  --> ⊢ X j k d i * (XN w J K D I * ((BW e) (bF w j k d i)) (bF w J K D I)) = 8 * π ^ 2 * (… * (X j k d i * (XN w J K D I / ↑(dg w i + dg w I + 1) / ↑(d + D + 2))))
  rcases t.o A B C F with H | H; /-> H : XN w J K D I = 0 -/ simp [H]
  --> H : dg w I ≤ D
  rw [BW_bb (mem_range.1 a) (mem_range.1 A) h H]; /-> ⊢ X j k d i * (XN w J K D I * (8 * π ^ 2 * … / ↑(dg w i + dg w I + 1) / ↑(d + D + 2))) = 8 * π ^ 2 * (RR w (j + J) (e + (k + j) + (K + J) + 4) * …) -/ ring
lemma BW_ar (e w X Y) : BW e (Ar w X) (Ar w Y) = ∑ j ∈ range 2, ∑ k ∈ range NK, ∑ J ∈ range 2, ∑ K ∈ range NK, BW e (An w X j k) (An w Y J K) := by
  simp only [← map_sum, ← LinearMap.sum_apply]; /-> ⊢ ((BW e) (Ar w X)) (Ar w Y) = ((BW e) (∑ x ∈ range 2, ∑ x_1 ∈ range NK, An w X x x_1)) (∑ x ∈ range 2, ∑ x_1 ∈ range NK, An w Y x x_1) -/ rfl
lemma BWc (e f g) : BW e f g = BW e g f := potc _ _ _ _
def res (w) := Ar w (XN w)+src w
lemma NN_eq {w} (t : Sp w (XN w)) (e) : BW e (res w) (res w) = NN w e := by
  simp only [res, map_add, LinearMap.add_apply]
  --> ⊢ ((BW e) (Ar w (XN w))) (Ar w (XN w)) + ((BW e) (src w)) (Ar w (XN w)) + (((BW e) (Ar w (XN w))) (src w) + ((BW e) (src w)) (src w)) = NN w e
  rw [BWc e (src w) (Ar _ _), BW_as t, BW_ss, NN, show BW e (Ar w (XN w)) (Ar w (XN w)) = 8*π^2*∑ j ∈ range 2, ∑ k ∈ range NK, ∑ J ∈ range 2, ∑ K ∈ range NK, RR w (j+J) (e+(k+j)+(K+J)+4)*(if K ≤ k then QQ w j k J K else QQ w J K j k) from ?_]
  · ring
  --> ⊢ … = 8 * π ^ 2 * ∑ j ∈ range 2, ∑ k ∈ range NK, ∑ J ∈ range 2, ∑ K ∈ range NK, RR w (j + J) (e + (k + j) + (K + J) + 4) * if K ≤ k then QQ w j k J K else QQ w J K j k
  simp only [BW_ar, mul_sum]; congr! 4 with j a k b J A K B
  --> j : ℕ;  a : j ∈ range 2;  k : ℕ;  b : k ∈ range NK;  J : ℕ;  A : J ∈ range 2;  K : ℕ
  --> B : K ∈ range NK  ⊢ ((BW e) (An w (XN w) j k)) (An w (XN w) J K) = 8 * π ^ 2 * (… * …)
  split_ifs with h
  --> h : K ≤ k  ⊢ … = 8 * π ^ 2 * (… * QQ w j k J K)
  · rw [BW_an t t e a b A B, QQ, if_pos h]
  --> h : ¬K ≤ k  ⊢ … = 8 * π ^ 2 * (… * QQ w J K j k)
  · rw [BWc, BW_an t t e A B a b, QQ, if_pos (by omega), add_comm J j, add_right_comm e]
lemma Sp.x {w} (t : Sp w (XN w)) : Sp w (X0 w) := fun j a k b => ⟨(t j a k b).1, fun d _ i _ => by unfold X0; /-> ⊢ (if dg w i ≤ d ∧ d + 4 < ND ∧ k + 3 < NK ∧ d < dl w k then Y4 w j k d i else 0) = 0 ∨ dg w i ≤ d ∧ d < dl w k -/ split_ifs <;> tauto⟩
lemma VV_eq {w} (t : Sp w (XN w)) : BW 1 (Ar w (X0 w)) (res w+src w) = VV w 1 := by
  simp only [res, map_add]
  --> ⊢ ((BW 1) (Ar w (X0 w))) (Ar w (XN w)) + ((BW 1) (Ar w (X0 w))) (src w) + ((BW 1) (Ar w (X0 w))) (src w) = VV w 1
  rw [BW_as t.x, VV, show BW 1 (Ar w (X0 w)) (Ar w (XN w)) = 8*π^2*∑ j ∈ range 2, ∑ k ∈ range NK, ∑ J ∈ range 2, ∑ K ∈ range NK, RR w (j+J) (1+(k+j)+(K+J)+4)*PP w j k J K from ?_]
  · ring
  --> ⊢ … = 8 * π ^ 2 * ∑ j ∈ range 2, ∑ k ∈ range NK, ∑ J ∈ range 2, ∑ K ∈ range NK, RR w (j + J) (1 + (k + j) + (K + J) + 4) * PP w j k J K
  simp only [BW_ar, mul_sum]; congr! 4 with j a k b J A K B
  --> j : ℕ;  a : j ∈ range 2;  k : ℕ;  b : k ∈ range NK;  J : ℕ;  A : J ∈ range 2;  K : ℕ
  --> B : K ∈ range NK  ⊢ ((BW 1) (An w (X0 w) j k)) (An w (XN w) J K) = 8 * π ^ 2 * (… * PP w j k J K)
  rw [BW_an t.x t 1 a b A B, PP]
def ob (ν : ℝ) (x : Space) := (1+(ν-1)*‖x‖)*exp (-(ν*‖x‖))
def psi (w) (x : E2) := ob (nu w) x.1*ob 1 x.2+sg w*(ob 1 x.1*ob (nu w) x.2)
lemma src_eq (w) {x : E2} (u : U x) : Wt x*(src w).1 x = ((uu x)⁻¹-jv w)*psi w x := by
  obtain ⟨a,b,c,d⟩ := u.ps
  --> a : 0 < ‖x.1‖;  b : 0 < ‖x.2‖;  c : 0 < uu x;  d : 0 < ss x
  have A : exp (-((sA w+sb w 0*ta x)*ss x)) = exp (-(nu w*‖x.1‖))*exp (-‖x.2‖) := by rw [← exp_add]; congr 1; unfold ta sA sb; field_simp; unfold ss; /-> ⊢ -((1 + nu w) * (‖x.1‖ + ‖x.2‖) + (nu w - 1) * (‖x.1‖ - ‖x.2‖)) = 2 * (-(nu w * ‖x.1‖) + -‖x.2‖) -/ ring
  have B : exp (-((sA w+sb w 1*ta x)*ss x)) = exp (-‖x.1‖)*exp (-(nu w*‖x.2‖)) := by rw [← exp_add]; congr 1; unfold ta sA sb; field_simp; unfold ss; /-> ⊢ -((1 + nu w) * (‖x.1‖ + ‖x.2‖) + -((nu w - 1) * (‖x.1‖ - ‖x.2‖))) = 2 * (-‖x.1‖ + -(nu w * ‖x.2‖)) -/ ring
  simp [src, sum_range_succ, bS, mn, A, B, sc, sk, sn, psi, ob]
  unfold Wt xi ta sb; field_simp; unfold ss; ring
def Sy (s : ℝ) (F : E2 → ℝ) := ∀ x y, F (y,x) = s*F (x,y)
lemma Ar_sy (w X) : Sy (sg w) (Ar w X).1 := fun x y => by
  --> ⊢ ↑(Ar w X) (y, x) = sg w * ↑(Ar w X) (x, y)
  have a : ss (y,x) = ss (x,y) := add_comm _ _
  have b : xi (y,x) = xi (x,y) := by simp [xi,a,uu,norm_sub_rev]
  have c : ta (y,x) = -ta (x,y) := by simp [ta,a]; /-> ⊢ (‖y‖ - ‖x‖) / ss (x, y) = -((‖x‖ - ‖y‖) / ss (x, y)) -/ ring
  have d j k d i : (bF w j k d i).1 (y,x) = sg w*(bF w j k d i).1 (x,y) := by
    simp only [bF,mn,a,b,c,neg_pow (ta _), zero_mul, show (-1:ℝ)^dg w i = sg w by simp [dg,sg,pow_add]]; /-> ⊢ ss (x, y) ^ (k + j) * (log (ss (x, y)) + gam) ^ j * xi (x, y) ^ (d - dg w i) * (sg w * ta (x, y) ^ dg w i) * rexp (-((al w + 0) * ss (x, y))) = sg w * (ss (x, y) ^ (k + j) * (log (ss (x, y)) + gam) ^ j * xi (x, y) ^ (d - dg w i) * ta (x, y) ^ dg w i * rexp (-((al w + 0) * ss (x, y)))) -/ ring
  simp [Ar,d,mul_sum,mul_left_comm (sg w)]

def Hx (f : Space → ℝ) (x : Space) (h : ℝ) := Lap f x (-2*(h+f x/‖x‖))
lemma Hx.cg {f g x a b} (h : Hx f x a) (e : ∀ x, g x = f x) (k : b = a) : Hx g x b := by rwa [funext e, k]
lemma Hx.add {f g x a b} (h : Hx f x a) (j : Hx g x b) : Hx (fun x => f x+g x) x (a+b) := (Lap.add h j).cg (fun _ => rfl) (by ring)
lemma Hx.cm {f x a} (h : Hx f x a) (c : ℝ) : Hx (fun x => c*f x) x (c*a) := (Lap.cm h c).cg (fun _ => rfl) (by ring)
def H2 (F : E2 → ℝ) (x : E2) (h : ℝ) := ∃ a b, Hx (fun y => F (y,x.2)) x.1 a ∧ Hx (fun y => F (x.1,y)) x.2 b ∧ h = a+b
lemma H2.cg {f g x a b} (h : H2 f x a) (e : ∀ x, g x = f x) (k : b = a) : H2 g x b := by rwa [funext e, k]
lemma Lap.hx {f x l} (h : Lap f x l) : Hx f x (-l/2-f x/‖x‖) := h.cg (fun _ => rfl) (by ring)
lemma H2.sum {x} (n) {f : ℕ → E2 → ℝ} {b : ℕ → ℝ} (h : ∀ i, H2 (f i) x (b i)) : H2 (fun x => ∑ i ∈ range n, f i x) x (∑ i ∈ range n, b i) := by
  choose p q P Q e using h
  --> p q : ℕ → ℝ;  P : ∀ (i : ℕ), Hx (fun y => f i (y, x.2)) x.1 (p i)
  --> Q : ∀ (i : ℕ), Hx (fun y => f i (x.1, y)) x.2 (q i);  e : ∀ (i : ℕ), b i = p i + q i
  exact ⟨∑ i ∈ range n, p i, ∑ i ∈ range n, q i, (Lap.sum _ P).cg (fun _ => rfl) (by simp only [← mul_sum, sum_add_distrib, Finset.sum_div]),
    (Lap.sum _ Q).cg (fun _ => rfl) (by simp only [← mul_sum, sum_add_distrib, Finset.sum_div]), by simp [e, sum_add_distrib]⟩
lemma lap_hyl {f g : ℝ → ℝ} {x y : Space} {a b c d : ℝ} (p : 0 < ‖x‖) (q : 0 < ‖x-y‖) (F : D2 f ‖x‖ a b) (G : D2 g ‖x-y‖ c d) :
    Lap (fun x => f ‖x‖*g ‖x-y‖) x ((b+2*a/‖x‖)*g ‖x-y‖+f ‖x‖*(d+2*c/‖x-y‖)+a*c*(‖x‖^2+‖x-y‖^2-‖y‖^2)/(‖x‖*‖x-y‖)) := by
  refine ((Jet.rad (norm_pos_iff.1 p) F).mul ((Jet.dist y (norm_pos_iff.1 q)).comp G)).lap.cg (fun _ => rfl) ?_
  --> ⊢ … + … = (b + 2 * a / ‖x‖) * g ‖x - y‖ + 2 * inner ℝ ((a / ‖x‖) • x) (c • ‖x - y‖⁻¹ • (x - y)) + f ‖x‖ * (d * inner ℝ (‖x - y‖⁻¹ • (x - y)) (‖x - y‖⁻¹ • (x - y)) + c * (2 / ‖x - y‖))
  have : inner ℝ x (x-y) = (‖x‖^2+‖x-y‖^2-‖y‖^2)/2 := by rw [norm_sub_sq_real, inner_sub_right]; simp; /-> ⊢ ‖x‖ ^ 2 - inner ℝ x y = (‖x‖ ^ 2 + (‖x‖ ^ 2 - 2 * inner ℝ x y + ‖y‖ ^ 2) - ‖y‖ ^ 2) / 2 -/ ring
  simp only [real_inner_smul_left, real_inner_smul_right]; rw [this, real_inner_self_eq_norm_sq]; field_simp; /-> ⊢ (b * ‖x‖ + 2 * a) * g ‖x - y‖ * ‖x - y‖ + ‖x‖ * f ‖x‖ * (d * ‖x - y‖ + 2 * c) + … = (b * ‖x‖ + 2 * a) * g ‖x - y‖ * ‖x - y‖ + a * c * (‖x‖ ^ 2 + ‖x - y‖ ^ 2 - ‖y‖ ^ 2) + ‖x‖ * f ‖x‖ * (d * ‖x - y‖ + 2 * c) -/ ring
def brk (w d i : ℕ) (X Y : ℝ) (a b c e : ℝ) : ℝ :=
  let n : ℝ := dg w i
  X*((n*(n-3)-d*(d+3))*a+(3-2*n)*b+c+4*e)+X^3*Y^2*((2*d+1)*b-d*(d+1)*a-c)+n*(n-1)*a/(X*Y^2)+(d-n)*(d+n+1)*a/X+X*Y^2*((d-n)*((d+n-1)*a-2*b))
lemma H2_mono {R : ℝ → ℝ} {x : E2} {a b c E : ℝ} (u : U x) (t : ‖x.1‖-‖x.2‖ ≠ 0) (w d i) (l : dg w i ≤ d) (A : R (ss x) = ss x*a) (h : D2 R (ss x) b ((c-b)/ss x)) :
    H2 (fun x => R (ss x)*(xi x^(d-dg w i)*ta x^dg w i)) x ((E*(ss x*a)-Wt x/4*brk w d i (xi x) (ta x/xi x) a b (c+E*ss x^2*a) (ss x*a))*(xi x^(d-dg w i)*ta x^dg w i)) := by
  unfold brk; generalize dg w i = n at *
  --> n : ℕ;  l : n ≤ d  ⊢ (long)
  obtain ⟨m,rfl⟩ := Nat.exists_eq_add_of_le l
  --> m : ℕ;  l : n ≤ n + m  ⊢ (long)
  obtain ⟨p,q,r,s⟩ := u.ps
  --> p : 0 < ‖x.1‖;  q : 0 < ‖x.2‖;  r : 0 < uu x;  s : 0 < ss x  ⊢ (long)
  have S := h.mul (D2.zpow (-(n+m : ℕ)) s.ne')
  --> S : D2 (fun x => R x * x ^ (-↑(n + m))) (ss x) (b * ss x ^ (-↑(n + m)) + R (ss x) * (↑(-↑(n + m)) * ss x ^ (-↑(n + m)) / ss x)) ((c - b) / ss x * ss x ^ (-↑(n + m)) + 2 * b * (↑(-↑(n + m)) * ss x ^ (-↑(n + m)) / ss x) + R (ss x) * (↑(-↑(n + m)) * (↑(-↑(n + m)) - 1) * ss x ^ (-↑(n + m)) / ss x ^ 2))
  --> ⊢ (long)
  have a1 := lap_hyl (y := x.2) p r (((D2.id.add (.const ‖x.2‖)).comp S).mul ((D2.id.add (.const (-‖x.2‖))).comp (D2.pow n t))) (D2.pow m r.ne')
  have r' : 0 < ‖x.2-x.1‖ := by rwa [norm_sub_rev]
  have a2 := lap_hyl (y := x.1) q r' ((((D2.const ‖x.1‖).add .id).comp S).mul (((D2.const ‖x.1‖).add ((D2.const (-1)).mul .id)).comp (D2.pow n (by simpa [← sub_eq_add_neg] using t)))) (D2.pow m r'.ne')
  refine ⟨_,_,a1.hx.cg (fun y => ?_) rfl, a2.hx.cg (fun y => ?_) rfl, ?_⟩
  --> y : Space
  --> ⊢ (fun x => R (ss x) * (xi x ^ (n + m - n) * ta x ^ n)) (y, x.2) = R (‖y‖ + ‖x.2‖) * (‖y‖ + ‖x.2‖) ^ (-↑(n + m)) * (‖y‖ + -‖x.2‖) ^ n * ‖y - x.2‖ ^ m
  all_goals simp only [zpow_neg, zpow_natCast, neg_one_mul, ← sub_eq_add_neg, Nat.add_sub_cancel_left, xi, ta, div_pow, norm_sub_rev _ x.1, Wt, ss, uu, pow_add] at A r s ⊢
  --> A : R (‖x.1‖ + ‖x.2‖) = (‖x.1‖ + ‖x.2‖) * a;  r : 0 < ‖x.1 - x.2‖;  s : 0 < ‖x.1‖ + ‖x.2‖
  --> ⊢ R (‖y‖ + ‖x.2‖) * (‖y - x.2‖ ^ m / (‖y‖ + ‖x.2‖) ^ m * ((‖y‖ - ‖x.2‖) ^ n / (‖y‖ + ‖x.2‖) ^ n)) = R (‖y‖ + ‖x.2‖) * ((‖y‖ + ‖x.2‖) ^ n * (‖y‖ + ‖x.2‖) ^ m)⁻¹ * (‖y‖ - ‖x.2‖) ^ n * ‖y - x.2‖ ^ m
  · simp only [div_eq_mul_inv, mul_inv]; /-> ⊢ R (‖y‖ + ‖x.2‖) * (‖y - x.2‖ ^ m * ((‖y‖ + ‖x.2‖) ^ m)⁻¹ * ((‖y‖ - ‖x.2‖) ^ n * ((‖y‖ + ‖x.2‖) ^ n)⁻¹)) = R (‖y‖ + ‖x.2‖) * (((‖y‖ + ‖x.2‖) ^ n)⁻¹ * ((‖y‖ + ‖x.2‖) ^ m)⁻¹) * (‖y‖ - ‖x.2‖) ^ n * ‖y - x.2‖ ^ m -/ ac_rfl
  --> A : R (‖x.1‖ + ‖x.2‖) = (‖x.1‖ + ‖x.2‖) * a;  r : 0 < ‖x.1 - x.2‖;  s : 0 < ‖x.1‖ + ‖x.2‖
  --> ⊢ R (‖x.1‖ + ‖y‖) * (‖x.1 - y‖ ^ m / (‖x.1‖ + ‖y‖) ^ m * ((‖x.1‖ - ‖y‖) ^ n / (‖x.1‖ + ‖y‖) ^ n)) = R (‖x.1‖ + ‖y‖) * ((‖x.1‖ + ‖y‖) ^ n * (‖x.1‖ + ‖y‖) ^ m)⁻¹ * (‖x.1‖ - ‖y‖) ^ n * ‖x.1 - y‖ ^ m
  · simp only [div_eq_mul_inv, mul_inv]; /-> ⊢ R (‖x.1‖ + ‖y‖) * (‖x.1 - y‖ ^ m * ((‖x.1‖ + ‖y‖) ^ m)⁻¹ * ((‖x.1‖ - ‖y‖) ^ n * ((‖x.1‖ + ‖y‖) ^ n)⁻¹)) = R (‖x.1‖ + ‖y‖) * (((‖x.1‖ + ‖y‖) ^ n)⁻¹ * ((‖x.1‖ + ‖y‖) ^ m)⁻¹) * (‖x.1‖ - ‖y‖) ^ n * ‖x.1 - y‖ ^ m -/ ac_rfl
  --> A : R (‖x.1‖ + ‖x.2‖) = (‖x.1‖ + ‖x.2‖) * a;  r : 0 < ‖x.1 - x.2‖;  s : 0 < ‖x.1‖ + ‖x.2‖  ⊢ (long)
  rw [A]; push_cast
  have z1 := pow_pos s n; have z2 := pow_pos s m
  --> z1 : 0 < (‖x.1‖ + ‖x.2‖) ^ n;  z2 : 0 < (‖x.1‖ + ‖x.2‖) ^ m  ⊢ (long)
  generalize (‖x.1‖+‖x.2‖)^n = z1 at *; generalize (‖x.1‖+‖x.2‖)^m = z2 at *; generalize (‖x.1‖-‖x.2‖)^n = z3 at *
  --> z1 : 0 < z1✝;  z2 : 0 < z2✝;  z3 : ℝ  ⊢ (long)
  clear a1 a2 S h; field_simp; ring
lemma shf (n a : ℕ) (f g : ℕ → ℝ) (c : ℝ) (z : ∀ k < a, g k = 0) (e : ∀ k, g (k+a) = c*f k) (t : ∀ k, n ≤ k → g k = 0) :
    ∑ k ∈ range n, g k = c*∑ k ∈ range n, f k := by
  rw [← Finset.eventually_constant_sum t (Nat.le_add_left n a), Finset.sum_range_add, Finset.sum_eq_zero fun k h => z k (mem_range.1 h)]
  --> ⊢ 0 + ∑ x ∈ range n, g (a + x) = c * ∑ k ∈ range n, f k
  simp [add_comm a, e, mul_sum]
def Ra (w) (X : Arr) (d i) (s : ℝ) := ∑ k ∈ range NK, (X 0 k d i+X 1 k d i*(s*(log s+gam)))*s^k*exp (-(al w*s))
def Up (a : ℕ) (X : Arr) : Arr := fun j k d i => if k < a then 0 else X j (k-a) d i
lemma Ra_up (w a) {X : Arr} (z : ∀ j k d i, NK ≤ k+a → X j k d i = 0) (d i s) : Ra w (Up a X) d i s = s^a*Ra w X d i s :=
  shf _ a _ _ _ (fun k h => by simp [Up,h]) (fun k => by simp [Up]; ring) fun k h => by simp [Up, z _ (k-a) _ _ (by omega)]
def Th (w : ℕ) (X : Arr) : Arr := fun j k d i => (k+j+1)*X j k d i+if k = 0 then 0 else (1-j)*X 1 (k-1) d i-al w*X j (k-1) d i
lemma Ra_th (w) {X : Arr} (z : ∀ j k d i, NK ≤ k+1 → X j k d i = 0) (d i) {s : ℝ} (h : s ≠ 0) : HasDerivAt (fun s => s*Ra w X d i s) (Ra w (Th w X) d i s) s := by
  have I := hasDerivAt_id' s
  --> I : HasDerivAt (fun x => x) 1 s
  refine (I.mul (HasDerivAt.fun_sum fun k _ => ((((I.mul ((hasDerivAt_log h).add_const gam)).const_mul _).const_add _).mul (hasDerivAt_pow k s)).mul (I.const_mul _).neg.exp)).congr_deriv ?_
  have := Ra_up w 1 (X := fun j k d i => (1-j)*X 1 k d i-al w*X j k d i) (fun j k d i h => by simp [z _ k _ _ h]) d i s
  --> this : Ra w (Up 1 fun j k d i => (1 - ↑j) * X 1 k d i - al w * X j k d i) d i s = s ^ 1 * Ra w (fun j k d i => (1 - ↑j) * X 1 k d i - al w * X j k d i) d i s
  --> ⊢ (long)
  apply add_right_cancel (b := Ra w (Up 1 fun j k d i => (1-j)*X 1 k d i-al w*X j k d i) d i s)
  nth_rw 2 [this]
  simp only [Ra, mul_sum, ← sum_add_distrib]; refine sum_congr rfl fun k _ => ?_
  --> k : ℕ;  x✝ : k ∈ range NK  ⊢ (long)
  cases k <;> simp [Th,Up] <;> field_simp <;> ring
lemma X0z {w j k d i} (h : d < dg w i ∨ ND ≤ d+4 ∨ NK ≤ k+3) : X0 w j k d i = 0 := if_neg (by omega)
def AS (w) (X Y : ℝ) (c : ℕ → ℕ → ℝ) := ∑ d ∈ range ND, ∑ i ∈ range NI, c d i*(X^d*Y^dg w i)
lemma AS_sh (w X Y) (a b) (f g : ℕ → ℕ → ℝ) (e : ∀ d i, g (d+a) (i+b) = f d i) (z : ∀ d i, d < a ∨ i < b ∨ ND ≤ d ∨ NI ≤ i → g d i = 0) : AS w X Y g = X^a*Y^(2*b)*AS w X Y f :=
  shf _ a _ _ _ (fun k h => by simp [z k _ (.inl h)]) (fun d => shf _ b _ _ _ (fun k h => by simp [z _ k (.inr (.inl h))]) (fun i => by rw [e,dg,dg]; ring) fun k h => by simp [z _ k (.inr (.inr (.inr h)))])
    fun k h => by simp [z k _ (.inr (.inr (.inl h)))]
lemma AS_N (w j k) {X Y : ℝ} (hw : w < 3) (x : X ≠ 0) (y : Y ≠ 0) : AS w X Y (XN w j k) = -AS w X Y (fun d i => brk w d i X Y (X0 w j k d i) (X1 w j k d i) (X2 w j k d i) (X3 w j k d i))/4 := by
  have z d i (h : d < 2*i ∨ 2*NI ≤ d+4) : T1 w j k d i = 0 ∧ T2 w j k d i = 0 ∧ T3 w j k d i = 0 ∧ T4 w j k d i = 0 ∧ T5 w j k d i = 0 := by
    have this j k : X0 w j k d i = 0 := X0z (by unfold dg ND; /-> ⊢ d < 2 * i + w / 2 ∨ 2 * NI ≤ d + 4 ∨ NK ≤ k + 3 -/ omega)
    simp [T1,T2,T3,T4,T5,X1,X2,X3,this]
  have nd : ND = 2*NI := rfl
  have a := AS_sh w X Y 1 0 (T1 w j k) (fun d i => if d < 1 then 0 else T1 w j k (d-1) i) (by simp) fun d i h => by split_ifs; rfl; /-> d i : ℕ;  h : d < 1 ∨ i < 0 ∨ ND ≤ d ∨ NI ≤ i;  h✝ : ¬d < 1  ⊢ T1 w j k (d - 1) i = 0 -/ exact (z _ _ (by omega)).1
  --> a : (AS w X Y fun d i => if d < 1 then 0 else T1 w j k (d - 1) i) = X ^ 1 * Y ^ (2 * 0) * AS w X Y (T1 w j k)
  have b := AS_sh w X Y 3 1 (T2 w j k) (fun d i => if d < 3 ∨ i < 1 then 0 else T2 w j k (d-3) (i-1)) (by simp) fun d i h => by split_ifs; rfl; /-> d i : ℕ;  h : d < 3 ∨ i < 1 ∨ ND ≤ d ∨ NI ≤ i;  h✝ : ¬(d < 3 ∨ i < 1)  ⊢ T2 w j k (d - 3) (i - 1) = 0 -/ exact (z _ _ (by omega)).2.1
  --> b : (AS w X Y fun d i => if d < 3 ∨ i < 1 then 0 else T2 w j k (d - 3) (i - 1)) = X ^ 3 * Y ^ (2 * 1) * AS w X Y (T2 w j k)
  have e := AS_sh w X Y 1 1 (T5 w j k) (fun d i => if d < 1 ∨ i < 1 then 0 else T5 w j k (d-1) (i-1)) (by simp) fun d i h => by split_ifs; rfl; /-> d i : ℕ;  h : d < 1 ∨ i < 1 ∨ ND ≤ d ∨ NI ≤ i;  h✝ : ¬(d < 1 ∨ i < 1)  ⊢ T5 w j k (d - 1) (i - 1) = 0 -/ exact (z _ _ (by omega)).2.2.2.2
  --> e : (AS w X Y fun d i => if d < 1 ∨ i < 1 then 0 else T5 w j k (d - 1) (i - 1)) = X ^ 1 * Y ^ (2 * 1) * AS w X Y (T5 w j k)
  have c := AS_sh w X Y 1 1 _ (T3 w j k) (fun _ _ => rfl) fun d i h => by
    --> d i : ℕ;  h : d < 1 ∨ i < 1 ∨ ND ≤ d ∨ NI ≤ i  ⊢ T3 w j k d i = 0
    by_cases p : i = 0
    --> p : i = 0
    · interval_cases w <;> simp [T3,dg,p]
    --> p : ¬i = 0
    · exact (z _ _ (by omega)).2.2.1
  --> c : AS w X Y (T3 w j k) = X ^ 1 * Y ^ (2 * 1) * AS w X Y fun x x_1 => T3 w j k (x + 1) (x_1 + 1)
  have d := AS_sh w X Y 1 0 _ (T4 w j k) (fun _ _ => rfl) fun d i h => by
    --> d i : ℕ;  h : d < 1 ∨ i < 0 ∨ ND ≤ d ∨ NI ≤ i  ⊢ T4 w j k d i = 0
    by_cases p : d = dg w i
    --> p : d = dg w i
    · simp [T4,p]
    --> p : ¬d = dg w i
    · rw [T4, X0z (by unfold dg at *; omega), mul_zero]
  --> d : AS w X Y (T4 w j k) = X ^ 1 * Y ^ (2 * 0) * AS w X Y fun x x_1 => T4 w j k (x + 1) (x_1 + 0)
  rw [← inv_mul_eq_iff_eq_mul₀ (by positivity)] at c d
  --> c : (X ^ 1 * Y ^ (2 * 1))⁻¹ * AS w X Y (T3 w j k) = AS w X Y fun x x_1 => T3 w j k (x + 1) (x_1 + 1)
  --> d : (X ^ 1 * Y ^ (2 * 0))⁻¹ * AS w X Y (T4 w j k) = AS w X Y fun x x_1 => T4 w j k (x + 1) (x_1 + 0)
  have := congr(-($a+$b+$(c.symm)+$(d.symm)+$e)/4)
  simp only [AS, mul_sum, ← sum_add_distrib, ← Finset.sum_neg_distrib, Finset.sum_div, add_zero] at this ⊢
  --> ⊢ ∑ d ∈ range ND, ∑ i ∈ range NI, XN w j k d i * (X ^ d * Y ^ dg w i) = ∑ x ∈ range ND, ∑ i ∈ range NI, -(brk w x i X Y (X0 w j k x i) (X1 w j k x i) (X2 w j k x i) (X3 w j k x i) * (X ^ x * Y ^ dg w i)) / 4
  refine .trans ?_ (this.trans ?_) <;> refine sum_congr rfl fun d _ => sum_congr rfl fun i _ => ?_
  --> d : ℕ;  x✝¹ : d ∈ range ND;  i : ℕ;  x✝ : i ∈ range NI
  --> ⊢ XN w j k d i * (X ^ d * Y ^ dg w i) = -((if d < 1 then 0 else T1 w j k (d - 1) i) * (X ^ d * Y ^ dg w i) + (if d < 3 ∨ i < 1 then 0 else T2 w j k (d - 3) (i - 1)) * (X ^ d * Y ^ dg w i) + T3 w j k (d + 1) (i + 1) * (X ^ d * Y ^ dg w i) + T4 w j k (d + 1) i * (X ^ d * Y ^ dg w i) + (if d < 1 ∨ i < 1 then 0 else T5 w j k (d - 1) (i - 1)) * (X ^ d * Y ^ dg w i)) / 4
  · rw [XN]; /-> ⊢ -((… + if d < 3 ∨ i < 1 then 0 else T2 w j k (d - 3) (i - 1)) + T3 w j k (d + 1) (i + 1) + T4 w j k (d + 1) i + if d < 1 ∨ i < 1 then 0 else T5 w j k (d - 1) (i - 1)) / 4 * (X ^ d * Y ^ dg w i) = -((if d < 1 then 0 else T1 w j k (d - 1) i) * (X ^ d * Y ^ dg w i) + … + … + … + …) / 4 -/ ring
  --> d : ℕ;  x✝¹ : d ∈ range ND;  i : ℕ;  x✝ : i ∈ range NI  ⊢ (long)
  · simp only [T1,T2,T3,T4,T5,brk]; ring
lemma Ar_eq {w X} (s : Sp w X) (x) : (Ar w X).1 x = ∑ d ∈ range ND, ∑ i ∈ range NI, Ra w X d i (ss x)*(xi x^(d-dg w i)*ta x^dg w i) := by
  have : Ar w X = ∑ j ∈ range 2, ∑ k ∈ range NK, ∑ d ∈ range ND, ∑ i ∈ range NI, X j k d i • bF w j k d i := by
    refine sum_congr rfl fun j a => sum_congr rfl fun k b => ?_
    --> j : ℕ;  a : j ∈ range 2;  k : ℕ;  b : k ∈ range NK
    --> ⊢ ∑ d ∈ range (dl w k), ∑ i ∈ range (d / 2 + 1), X j k d i • bF w j k d i = …
    obtain ⟨l,h⟩ := s j (mem_range.1 a) k (mem_range.1 b); unfold ND dg at *
    --> l : dl w k ≤ 2 * NI;  h : ∀ d < 2 * NI, ∀ i < NI, X j k d i = 0 ∨ 2 * i + w / 2 ≤ d ∧ d < dl w k
    --> ⊢ … = ∑ d ∈ range (2 * NI), …
    refine Finset.sum_subset_zero_on_sdiff (by simpa) (fun d m => Finset.sum_eq_zero fun i n => ?_) fun d m => Finset.sum_subset (by simp at m ⊢; omega) fun i n o => ?_
    --> d : ℕ;  m : d ∈ range (2 * NI) \ range (dl w k);  i : ℕ;  n : i ∈ range NI
    --> ⊢ X j k d i • bF w j k d i = 0
    all_goals rw [(h d (by grind) i (by grind)).resolve_right (by grind), zero_smul]
  simp only [this, Submodule.coe_sum, Finset.sum_apply, Ra, sum_mul]
  --> ⊢ ∑ x_1 ∈ range 2, ∑ x_2 ∈ range NK, ∑ x_3 ∈ range ND, ∑ c ∈ range NI, ↑(X x_1 x_2 x_3 c • bF w x_1 x_2 x_3 c) x = ∑ x_1 ∈ range ND, ∑ i ∈ range NI, ∑ i_1 ∈ range NK, (X 0 i_1 x_1 i + X 1 i_1 x_1 i * (ss x * (log (ss x) + gam))) * ss x ^ i_1 * rexp (-(al w * ss x)) * (xi x ^ (x_1 - dg w i) * ta x ^ dg w i)
  simp only [sum_range_succ _ 1, Finset.sum_range_one, ← sum_add_distrib]
  --> ⊢ ∑ x_1 ∈ range NK, ∑ x_2 ∈ range ND, ∑ x_3 ∈ range NI, (↑(X 0 x_1 x_2 x_3 • bF w 0 x_1 x_2 x_3) x + ↑(X 1 x_1 x_2 x_3 • bF w 1 x_1 x_2 x_3) x) = …
  rw [Finset.sum_comm]; refine sum_congr rfl fun d _ => ?_
  --> d : ℕ;  x✝ : d ∈ range ND
  --> ⊢ ∑ x_1 ∈ range NK, ∑ x_2 ∈ range NI, (↑(X 0 x_1 d x_2 • bF w 0 x_1 d x_2) x + ↑(X 1 x_1 d x_2 • bF w 1 x_1 d x_2) x) = ∑ i ∈ range NI, ∑ i_1 ∈ range NK, (X 0 i_1 d i + X 1 i_1 d i * (ss x * (log (ss x) + gam))) * ss x ^ i_1 * rexp (-(al w * ss x)) * (xi x ^ (d - dg w i) * ta x ^ dg w i)
  rw [Finset.sum_comm]; congr! 2; simp [bF, mn]; /-> a✝¹ : x✝¹ ∈ range NI;  a✝ : x✝ ∈ range NK  ⊢ X 0 x✝ d x✝¹ * (ss x ^ x✝ * xi x ^ (d - dg w x✝¹) * ta x ^ dg w x✝¹ * rexp (-(al w * ss x))) + X 1 x✝ d x✝¹ * (ss x ^ (x✝ + 1) * (log (ss x) + gam) * xi x ^ (d - dg w x✝¹) * ta x ^ dg w x✝¹ * rexp (-(al w * ss x))) = (X 0 x✝ d x✝¹ + X 1 x✝ d x✝¹ * (ss x * (log (ss x) + gam))) * ss x ^ x✝ * rexp (-(al w * ss x)) * (xi x ^ (d - dg w x✝¹) * ta x ^ dg w x✝¹) -/ ring
lemma AS_Ra (w X Y Z s) : AS w X Y (fun d i => Ra w Z d i s) = ∑ k ∈ range NK, (AS w X Y (Z 0 k)+AS w X Y (Z 1 k)*(s*(log s+gam)))*s^k*exp (-(al w*s)) := by
  simp only [AS, Ra, sum_mul, ← sum_add_distrib, Finset.sum_comm (s := range NK)]; congr! 3; /-> a✝² : x✝² ∈ range ND;  a✝¹ : x✝¹ ∈ range NI;  a✝ : x✝ ∈ range NK  ⊢ (Z 0 x✝ x✝² x✝¹ + Z 1 x✝ x✝² x✝¹ * (s * (log s + gam))) * s ^ x✝ * rexp (-(al w * s)) * (X ^ x✝² * Y ^ dg w x✝¹) = (Z 0 x✝ x✝² x✝¹ * (X ^ x✝² * Y ^ dg w x✝¹) + Z 1 x✝ x✝² x✝¹ * (X ^ x✝² * Y ^ dg w x✝¹) * (s * (log s + gam))) * s ^ x✝ * rexp (-(al w * s)) -/ ring
def FF (w) (x : E2) := ss x*(Ar w (X0 w)).1 x
lemma H2_F {w} (hw : w < 3) (s : Sp w (XN w)) {x : E2} (u : U x) (t : ‖x.1‖-‖x.2‖ ≠ 0) : H2 (FF w) x (en w*FF w x+Wt x*(Ar w (XN w)).1 x) := by
  obtain ⟨p,q,r,s0⟩ := u.ps
  --> p : 0 < ‖x.1‖;  q : 0 < ‖x.2‖;  r : 0 < uu x;  s0 : 0 < ss x
  have x0 : xi x ≠ 0 := div_ne_zero r.ne' s0.ne'
  have y0 : ta x/xi x ≠ 0 := div_ne_zero (div_ne_zero t s0.ne') x0
  have z a (l : a ≤ 3) j k d i (h : NK ≤ k+a) : X0 w j k d i = 0 := X0z (by omega)
  have e d i (l : dg w i ≤ d) : xi x^(d-dg w i)*ta x^dg w i = xi x^d*(ta x/xi x)^dg w i := by rw [pow_sub₀ _ x0 l]; /-> ⊢ xi x ^ d * (xi x ^ dg w i)⁻¹ * ta x ^ dg w i = xi x ^ d * (ta x / xi x) ^ dg w i -/ ring
  let Z : Arr := fun j k d i => brk w d i (xi x) (ta x/xi x) (X0 w j k d i) (X1 w j k d i) (X2 w j k d i) (X3 w j k d i)
  have H d i : H2 (fun x => ss x*Ra w (X0 w) d i (ss x)*(xi x^(d-dg w i)*ta x^dg w i)) x
      (en w*(ss x*(Ra w (X0 w) d i (ss x)*(xi x^(d-dg w i)*ta x^dg w i)))+ -Wt x/4*(Ra w Z d i (ss x)*(xi x^d*(ta x/xi x)^dg w i))) := by
    by_cases l : dg w i ≤ d
    swap
    --> l : ¬dg w i ≤ d
    · have this j k : X0 w j k d i = 0 := X0z (by omega)
      simp [Ra,Z,brk,X1,X2,X3,this]
      --> ⊢ H2 (fun x => 0) x 0
      exact ⟨_,_,(Jet.const 0).lap.hx,(Jet.const 0).lap.hx,by simp⟩
    --> l : dg w i ≤ d
    have d2 := (Ra_th w (X := X1 w) (fun j k d i h => by simp [X1, z 1 (by simp) _ k _ _ h, z 2 (by simp) _ (k-1) _ _ (by omega)]) d i s0.ne').div (hasDerivAt_id' _) s0.ne'
    --> d2 : HasDerivAt ((fun s => s * Ra w (X1 w) d i s) / fun x => x) ((Ra w (Th w (X1 w)) d i (ss x) * ss x - ss x * Ra w (X1 w) d i (ss x) * 1) / ss x ^ 2) (ss x)
    refine (H2_mono (E := en w) (R := fun s => s*Ra w (X0 w) d i s) (b := Ra w (X1 w) d i (ss x)) (c := Ra w (Th w (X1 w)) d i (ss x)) u t w d i l rfl
      ⟨_, (eventually_ne_nhds s0.ne').mono fun s h => Ra_th w (z 1 (by simp)) d i h, rfl,
      (d2.congr_deriv (by field_simp)).congr_of_eventuallyEq ((eventually_ne_nhds s0.ne').mono fun s h => by simp [h]; rfl)⟩).cg (fun _ => rfl) ?_
    --> ⊢ … + … = (en w * (ss x * Ra w (X0 w) d i (ss x)) - Wt x / 4 * brk w d i (xi x) (ta x / xi x) (Ra w (X0 w) d i (ss x)) (Ra w (X1 w) d i (ss x)) (Ra w (Th w (X1 w)) d i (ss x) + en w * ss x ^ 2 * Ra w (X0 w) d i (ss x)) (ss x * Ra w (X0 w) d i (ss x))) * (xi x ^ (d - dg w i) * ta x ^ dg w i)
    have : Ra w Z d i (ss x) = brk w d i (xi x) (ta x/xi x) (Ra w (X0 w) d i (ss x)) (Ra w (X1 w) d i (ss x)) (Ra w (Th w (X1 w)) d i (ss x)+en w*Ra w (Up 2 (X0 w)) d i (ss x)) (Ra w (Up 1 (X0 w)) d i (ss x)) := by
      have a j k : X2 w j k d i = Th w (X1 w) j k d i+en w*Up 2 (X0 w) j k d i := rfl
      have b j k : X3 w j k d i = Up 1 (X0 w) j k d i := by simp [X3,Up]
      simp only [Ra, Z, a, b, brk, mul_sum, ← sum_add_distrib, ← Finset.sum_sub_distrib, Finset.sum_div]
      exact sum_congr rfl fun _ _ => by ring
    rw [this, Ra_up w 2 (z 2 (by simp)), Ra_up w 1 (z 1 (by simp)), e d i l, pow_one, mul_assoc (en w) (ss x^2)]; ring
  refine (H2.sum ND fun d => H2.sum NI (H d)).cg (fun x => by simp only [FF, Ar_eq s.x, mul_sum, mul_assoc]) ?_
  --> ⊢ en w * FF w x + Wt x * ↑(Ar w (XN w)) x = ∑ i ∈ range ND, ∑ i_1 ∈ range NI, (en w * (ss x * (Ra w (X0 w) i i_1 (ss x) * (xi x ^ (i - dg w i_1) * ta x ^ dg w i_1))) + -Wt x / 4 * (Ra w Z i i_1 (ss x) * (xi x ^ i * (ta x / xi x) ^ dg w i_1)))
  have : (Ar w (XN w)).1 x = -1/4*AS w (xi x) (ta x/xi x) fun d i => Ra w Z d i (ss x) := by
    trans AS w (xi x) (ta x/xi x) fun d i => Ra w (XN w) d i (ss x)
    --> ⊢ ↑(Ar w (XN w)) x = AS w (xi x) (ta x / xi x) fun d i => Ra w (XN w) d i (ss x)
    · rw [Ar_eq s]; refine sum_congr rfl fun d a => sum_congr rfl fun i b => ?_
      --> d : ℕ;  a : d ∈ range ND;  i : ℕ;  b : i ∈ range NI
      --> ⊢ Ra w (XN w) d i (ss x) * (xi x ^ (d - dg w i) * ta x ^ dg w i) = (fun d i => Ra w (XN w) d i (ss x)) d i * (xi x ^ d * (ta x / xi x) ^ dg w i)
      by_cases l : dg w i ≤ d; /-> l : dg w i ≤ d -/ rw [e d i l]
      --> l : ¬dg w i ≤ d
      have : Ra w (XN w) d i (ss x) = 0 := Finset.sum_eq_zero fun k c => by
        --> k : ℕ;  c : k ∈ range NK
        --> ⊢ (XN w 0 k d i + XN w 1 k d i * (ss x * (log (ss x) + gam))) * ss x ^ k * rexp (-(al w * ss x)) = 0
        have this j h := ((s j h k (mem_range.1 c)).2 d (mem_range.1 a) i (mem_range.1 b)).resolve_right (by omega)
        --> this : ∀ j < 2, XN w j k d i = 0
        simp [this]
      simp [this]
    --> ⊢ (AS w (xi x) (ta x / xi x) fun d i => Ra w (XN w) d i (ss x)) = …
    · simp only [AS_Ra, AS_N w _ _ hw x0 y0, mul_sum, Z]; exact sum_congr rfl fun _ _ => by ring
  simp only [sum_add_distrib, ← mul_sum, this, FF, Ar_eq s.x, AS]; /-> ⊢ en w * (ss x * ∑ d ∈ range ND, ∑ i ∈ range NI, Ra w (X0 w) d i (ss x) * (xi x ^ (d - dg w i) * ta x ^ dg w i)) + Wt x * (-1 / 4 * ∑ x_1 ∈ range ND, ∑ x_2 ∈ range NI, Ra w Z x_1 x_2 (ss x) * (xi x ^ x_1 * (ta x / xi x) ^ dg w x_2)) = en w * (ss x * ∑ i ∈ range ND, ∑ i_1 ∈ range NI, Ra w (X0 w) i i_1 (ss x) * …) + -Wt x / 4 * ∑ i ∈ range ND, ∑ i_1 ∈ range NI, Ra w Z i i_1 (ss x) * … -/ ring
lemma H2_ae {w} (hw : w < 3) (s : Sp w (XN w)) : ∀ᵐ x, H2 (FF w) x (en w*FF w x+Wt x*(Ar w (XN w)).1 x) := by
  have : ∀ᵐ x : E2, ‖x.1‖-‖x.2‖ ≠ 0 := (Measure.ae_prod_iff_ae_ae (by simp; fun_prop)).2 <| .of_forall fun x =>
    (measure_eq_zero_iff_ae_notMem.1 (Measure.addHaar_sphere volume (0 : Space) ‖x‖)).mono fun y h => by simp at h ⊢; /-> x y : Space;  h : ¬‖y‖ = ‖x‖  ⊢ ¬‖x‖ - ‖y‖ = 0 -/ grind
  filter_upwards [this, aeU (E := E2)] with x t u using H2_F hw s u t
end Li
end
-- uses E
noncomputable section
open MeasureTheory Filter Topology Real Numerics
open Finset (range sum_congr sum_range_succ mul_sum sum_mul sum_add_distrib mem_range)
namespace Li
def HI {X : Type} [MeasurableSpace X] (f : X → ℝ) (v : ℝ) (μ : Measure X := by volume_tac) := Integrable f μ ∧ ∫ x, f x ∂μ = v
namespace HI
variable {X : Type} [MeasurableSpace X] {μ : Measure X} {f g : X → ℝ} {a b : ℝ}
lemma of (h : Integrable f μ) : HI f (∫ x, f x ∂μ) μ := ⟨h,rfl⟩
lemma add (h : HI f a μ) (j : HI g b μ) : HI (fun x => f x+g x) (a+b) μ := ⟨h.1.add j.1, by rw [integral_add h.1 j.1, h.2, j.2]⟩
lemma sub (h : HI f a μ) (j : HI g b μ) : HI (fun x => f x-g x) (a-b) μ := ⟨h.1.sub j.1, by rw [integral_sub h.1 j.1, h.2, j.2]⟩
lemma cm (h : HI f a μ) (c : ℝ) : HI (fun x => c*f x) (c*a) μ := ⟨h.1.const_mul c, by rw [integral_const_mul, h.2]⟩
lemma sum {ι} (s : Finset ι) {f : ι → X → ℝ} {a : ι → ℝ} (h : ∀ i, HI (f i) (a i) μ) : HI (fun x => ∑ i ∈ s, f i x) (∑ i ∈ s, a i) μ :=
  ⟨integrable_finset_sum _ fun i _ => (h i).1, by rw [integral_finset_sum _ fun i _ => (h i).1]; /-> ⊢ ∑ i ∈ s, ∫ (a : X), f i a ∂μ = ∑ i ∈ s, a i -/ simp only [(h _).2]⟩
lemma ae (h : HI f a μ) (e : ∀ᵐ x ∂μ, f x = g x) : HI g a μ := ⟨h.1.congr e, (integral_congr_ae e).symm.trans h.2⟩
lemma cg (h : HI f a μ) (e : ∀ x, f x = g x) (k : a = b) : HI g b μ := k ▸ h.ae (.of_forall e)
lemma le (h : HI f a μ) (j : HI g b μ) (e : ∀ᵐ x ∂μ, f x ≤ g x) : a ≤ b := h.2 ▸ j.2 ▸ integral_mono_ae h.1 j.1 e
lemma eq (h : HI f a μ) (e : ∀ᵐ x ∂μ, g x = f x) : ∫ x, g x ∂μ = a := (integral_congr_ae e).trans h.2
end HI
lemma hpot {E : Type} [NormedAddCommGroup E] [NormedSpace ℝ E] [FiniteDimensional ℝ E] [MeasureSpace E] [BorelSpace E] [(volume : Measure E).IsAddHaarMeasure] [Geo E]
  {W : E → ℝ} (w : T 1 0 W) (f g : DD E) : HI (fun x => W x*(f.1 x*g.1 x)) (pot W w f g) := .of (w.lm ((dd f).mm (dd g))).int
lemma hpe (k : ℕ) {c : ℝ} (h : 1/4 ≤ c) : HI (fun x : Space => ‖x‖⁻¹*(‖x‖^k*exp (-(c*‖x‖)))) (4*π*((k+1).factorial/c^(k+2))) := by
  refine ⟨(lr.inv.lm ((lr.t.pow k).lm (tex h))).int, ?_⟩
  --> ⊢ ∫ (x : Space), … x ∂volume = 4 * π * (↑(k + 1).factorial / c ^ (k + 2))
  rw [irad (fun r => r⁻¹*(r^k*exp (-(c*r)))), ← ipe _ (by linarith), ← integral_const_mul]
  --> ⊢ ∫ (r : ℝ) in Set.Ioi 0, 4 * π * r ^ 2 * (r⁻¹ * (r ^ k * rexp (-(c * r)))) = ∫ (a : ℝ) in Set.Ioi 0, 4 * π * (a ^ (k + 1) * rexp (-(c * a)))
  exact setIntegral_congr_fun measurableSet_Ioi fun r (p : 0 < r) => by field_simp; /-> r : ℝ;  p : 0 < r  ⊢ r * r ^ k = r ^ (k + 1) -/ ring
lemma cc_mo (κ μ a b) : cc (mo κ 0 0 a) (mo μ 0 0 b) = 4*π*((a+b+1).factorial/(κ.1+μ.1)^(a+b+2)) :=
  (hpe (a+b) (by linarith [κ.2,μ.2])).eq (.of_forall fun x => by simp only [mo, add_mul, neg_add, exp_add]; /-> ⊢ ‖x‖⁻¹ * (inner ℝ 0 x ^ 0 * (‖x‖ ^ a * rexp (-(↑κ * ‖x‖))) * (inner ℝ 0 x ^ 0 * (‖x‖ ^ b * rexp (-(↑μ * ‖x‖))))) = ‖x‖⁻¹ * (‖x‖ ^ (a + b) * (rexp (-(↑κ * ‖x‖)) * rexp (-(↑μ * ‖x‖)))) -/ ring)
lemma nn_mo (κ p a) : nn p (mo κ 0 0 a) = cc p (mo κ 0 0 (a+1)) := intU fun x u => by have := u.p; simp only [mo]; field_simp; /-> this : 0 < ‖x‖  ⊢ ↑p x * ‖x‖ ^ a * ‖x‖ = ↑p x * ‖x‖ ^ (a + 1) -/ ring
def O (w : ℕ) : M1 := mo ⟨nu w, by linarith [nu0 w]⟩ 0 0 0+(nu w-1) • mo ⟨nu w, by linarith [nu0 w]⟩ 0 0 1
lemma O_eq (w) : (O w).1 = ob (nu w) := by ext; simp [O,mo,ob]; /-> x✝ : Space  ⊢ rexp (-(nu w * ‖x✝‖)) + (nu w - 1) * (‖x✝‖ * rexp (-(nu w * ‖x✝‖))) = (1 + (nu w - 1) * ‖x✝‖) * rexp (-(nu w * ‖x✝‖)) -/ ring
lemma O0 : O 0 = s1 k1 := by ext; /-> x✝ : Space  ⊢ ↑(O 0) x✝ = ↑(s1 k1) x✝ -/ simp [O_eq,ob,nu,s1,mo,k1]
lemma O1 : O 1 = s2 k2 := by ext; simp [O_eq,ob,nu,s2,s1,mo,k2]; /-> x✝ : Space  ⊢ (1 + (2⁻¹ - 1) * ‖x✝‖) * rexp (-(2⁻¹ * ‖x✝‖)) = rexp (-(2⁻¹ * ‖x✝‖)) - 2⁻¹ * (‖x✝‖ * rexp (-(2⁻¹ * ‖x✝‖))) -/ ring
lemma nnO (w c) : nn (O w) (O c) = 4*π*hc (nu w) (nu c) 0 := by
  simp [O,nn_mo,cc_mo,hc,dn,sum_range_succ,Nat.factorial]; /-> ⊢ 4 * π * (2 / (nu w + nu c) ^ 3) + (nu c - 1) * (4 * π * (6 / (nu w + nu c) ^ 4)) + (nu w - 1) * (4 * π * (6 / (nu w + nu c) ^ 4) + (nu c - 1) * (4 * π * (24 / (nu w + nu c) ^ 5))) = 4 * π * ((1 + 1) / (nu w + nu c) ^ 3 + (nu w + nu c - 2) * ((2 + 1) * 2) / (nu w + nu c) ^ 4 + (nu w - 1) * (nu c - 1) * ((3 + 1) * 6) / (nu w + nu c) ^ 5) -/ ring
lemma n00 : nn (O 0) (O 0) = π := by norm_num [nnO,hc,dn,nu,sum_range_succ]; /-> ⊢ 4 * π * (1 / 4) = π -/ ring
lemma n01 : nn (O 0) (O 1) = 0 := by norm_num [nnO,hc,dn,nu,sum_range_succ,Nat.factorial]
lemma n11 : nn (O 1) (O 1) = 8*π := by norm_num [nnO,hc,dn,nu,sum_range_succ,Nat.factorial]; /-> ⊢ 4 * π * 2 = 8 * π -/ ring
lemma htail {a b : ℝ} (h : 0 < a+b) (r : ℝ) : HI (fun y => y*(y-r)*((1+(a-1)*y)*(1+(b-1)*y)*exp (-((a+b)*y)))) (exp (-((a+b)*r))*∑ l ∈ range 4, hc a b l*r^l) (volume.restrict (Set.Ioi r)) := by
  have m := measurePreserving_add_right volume r; have e := measurableEmbedding_addRight r
  --> m : MeasurePreserving (fun x => x + r) volume volume;  e : MeasurableEmbedding fun x => x + r
  rw [HI, ← m.setIntegral_preimage_emb e, ← IntegrableOn, ← m.integrableOn_comp_preimage e, Set.preimage_add_const_Ioi, sub_self]
  --> ⊢ IntegrableOn (… ∘ fun x => x + r) (Set.Ioi 0) volume ∧ ∫ (x : ℝ) in Set.Ioi 0, (x + r) * (x + r - r) * ((1 + (a - 1) * (x + r)) * (1 + (b - 1) * (x + r)) * rexp (-((a + b) * (x + r)))) = rexp (-((a + b) * r)) * ∑ l ∈ range 4, hc a b l * r ^ l
  refine ((HI.sum (range 4) fun l => HI.sum (range 4) fun q => HI.cm ⟨int_pe (q+1) h, ipe _ h⟩ (dn a b (l+q)*(l+q).choose q*r^l)).cm (exp (-((a+b)*r)))).cg (fun y => ?_) ?_
  --> y : ℝ
  --> ⊢ rexp (-((a + b) * r)) * ∑ i ∈ range 4, ∑ i_1 ∈ range 4, dn a b (i + i_1) * ↑((i + i_1).choose i_1) * r ^ i * (y ^ (i_1 + 1) * rexp (-((a + b) * y))) = … y
  · simp only [Function.comp, mul_add (a+b), neg_add (_*y), exp_add]; simp only [sum_range_succ]; norm_num only [dn, Nat.choose, if_true, if_false, Finset.sum_range_zero]; ring
  --> ⊢ rexp (-((a + b) * r)) * ∑ i ∈ range 4, ∑ i_1 ∈ range 4, dn a b (i + i_1) * ↑((i + i_1).choose i_1) * r ^ i * (↑(i_1 + 1).factorial / (a + b) ^ (i_1 + 1 + 1)) = …
  · simp only [hc, sum_mul]; congr! 3; /-> x✝¹ : ℕ;  a✝¹ : x✝¹ ∈ range 4;  x✝ : ℕ;  a✝ : x✝ ∈ range 4  ⊢ dn a b (x✝¹ + x✝) * ↑((x✝¹ + x✝).choose x✝) * r ^ x✝¹ * (↑(x✝ + 1).factorial / (a + b) ^ (x✝ + 1 + 1)) = dn a b (x✝¹ + x✝) * ↑((x✝¹ + x✝).choose x✝) * ↑(x✝ + 1).factorial / (a + b) ^ (x✝ + 2) * r ^ x✝¹ -/ ring
lemma hart (w c) {x : Space} (u : U x) : ∫ y, ‖x-y‖⁻¹*((O w).1 y*(O c).1 y) = 4*π/‖x‖*(hc (nu w) (nu c) 0-exp (-((nu w+nu c)*‖x‖))*∑ l ∈ range 4, hc (nu w) (nu c) l*‖x‖^l) := by
  have h : 0 < nu w+nu c := by linarith [nu0 w, nu0 c]
  have p := u.p
  --> p : 0 < ‖x‖
  have t := htail h ‖x‖
  --> t : HI (fun y => y * (y - ‖x‖) * ((1 + (nu w - 1) * y) * (1 + (nu c - 1) * y) * rexp (-((nu w + nu c) * y)))) (rexp (-((nu w + nu c) * ‖x‖)) * ∑ l ∈ range 4, hc (nu w) (nu c) l * ‖x‖ ^ l) (volume.restrict (Set.Ioi ‖x‖))
  rw [← show (volume.restrict (Set.Ioi 0)).restrict (Set.Ioi ‖x‖) = volume.restrict (Set.Ioi ‖x‖) by simp] at t
  --> t : HI … … ((volume.restrict (Set.Ioi 0)).restrict (Set.Ioi ‖x‖))
  have z := ((htail h 0).sub ⟨(integrable_indicator_iff measurableSet_Ioi).2 t.1, (integral_indicator measurableSet_Ioi).trans t.2⟩).cm (4*π/‖x‖)
  simp only [O_eq,ob]
  --> ⊢ ∫ (y : Space), ‖x - y‖⁻¹ * ((1 + (nu w - 1) * ‖y‖) * rexp (-(nu w * ‖y‖)) * ((1 + (nu c - 1) * ‖y‖) * rexp (-(nu c * ‖y‖)))) = …
  rw [ibip u.ne (fun y => (1+(nu w-1)*y)*exp (-(nu w*y))*((1+(nu c-1)*y)*exp (-(nu c*y)))), z.eq (.of_forall fun y => ?_)]
  --> ⊢ 4 * π / ‖x‖ * (rexp (-((nu w + nu c) * 0)) * ∑ l ∈ range 4, hc (nu w) (nu c) l * 0 ^ l - …) = 4 * π / ‖x‖ * (hc (nu w) (nu c) 0 - rexp (-((nu w + nu c) * ‖x‖)) * ∑ l ∈ range 4, hc (nu w) (nu c) l * ‖x‖ ^ l)
  · simp [sum_range_succ]
  --> y : ℝ
  --> ⊢ ker 0 ‖x‖ y * ((1 + (nu w - 1) * y) * rexp (-(nu w * y)) * ((1 + (nu c - 1) * y) * rexp (-(nu c * y)))) = 4 * π / ‖x‖ * (y * (y - 0) * ((1 + (nu w - 1) * y) * (1 + (nu c - 1) * y) * rexp (-((nu w + nu c) * y))) - (Set.Ioi ‖x‖).indicator (fun y => y * (y - ‖x‖) * ((1 + (nu w - 1) * y) * (1 + (nu c - 1) * y) * rexp (-((nu w + nu c) * y)))) y)
  simp only [ker, Set.indicator, Set.mem_Ioi, add_mul (nu w), neg_add, exp_add]; split_ifs with k
  --> k : ‖x‖ < y
  --> ⊢ 2 * π * y / ‖x‖ * (((‖x‖ + y) ^ (0 + 1) - |‖x‖ - y| ^ (0 + 1)) / (↑0 + 1)) * … = 4 * π / ‖x‖ * (y * (y - 0) * (… * (rexp (-(nu w * y)) * rexp (-(nu c * y)))) - y * (y - ‖x‖) * (… * (rexp (-(nu w * y)) * rexp (-(nu c * y)))))
  · rw [abs_of_neg (by linarith)]; push_cast; /-> ⊢ 2 * π * y / ‖x‖ * (((‖x‖ + y) ^ 1 - (-(‖x‖ - y)) ^ 1) / (0 + 1)) * … = … -/ ring
  --> k : ¬‖x‖ < y
  --> ⊢ 2 * π * y / ‖x‖ * (((‖x‖ + y) ^ (0 + 1) - |‖x‖ - y| ^ (0 + 1)) / (↑0 + 1)) * … = 4 * π / ‖x‖ * (y * (y - 0) * (… * (rexp (-(nu w * y)) * rexp (-(nu c * y)))) - 0)
  · rw [abs_of_nonneg (by linarith)]; push_cast; /-> ⊢ 2 * π * y / ‖x‖ * (((‖x‖ + y) ^ 1 - (‖x‖ - y) ^ 1) / (0 + 1)) * … = … -/ ring
lemma ccO {c} (l : c < 2) : cc (O c) (O c) ≤ 2*π := by
  simp only [O, map_add, map_smul, LinearMap.add_apply, LinearMap.smul_apply, cc_mo]
  --> ⊢ 4 * π * (↑(0 + 0 + 1).factorial / (nu c + nu c) ^ (0 + 0 + 2)) + (nu c - 1) • (4 * π * (↑(1 + 0 + 1).factorial / (nu c + nu c) ^ (1 + 0 + 2))) + (nu c - 1) • (4 * π * (↑(0 + 1 + 1).factorial / (nu c + nu c) ^ (0 + 1 + 2)) + (nu c - 1) • (4 * π * (↑(1 + 1 + 1).factorial / (nu c + nu c) ^ (1 + 1 + 2)))) ≤ 2 * π
  interval_cases c <;> norm_num [nu,Nat.factorial] <;> linarith [pi_pos]
lemma hart_le {c} (l : c < 2) {x : Space} (u : U x) : ∫ y, ‖x-y‖⁻¹*((O c).1 y*(O c).1 y) ≤ 2*π := by
  refine le_trans ?_ (ccO l)
  --> ⊢ ∫ (y : Space), ‖x - y‖⁻¹ * (↑(O c) y * ↑(O c) y) ≤ (cc (O c)) (O c)
  let f (r : ℝ) := ((1+(nu c-1)*r)*exp (-(nu c*r)))^2
  have e y : (O c).1 y*(O c).1 y = f ‖y‖ := by simp [O_eq,ob,f,sq]
  have i := (hpot lr.inv (O c) (O c)).1
  --> i : Integrable (fun x => ‖x‖⁻¹ * (↑(O c) x * ↑(O c) x)) volume
  simp only [cc,pot_eq,e] at i ⊢
  --> i : Integrable (fun x => ‖x‖⁻¹ * f ‖x‖) volume
  --> ⊢ ∫ (y : Space), ‖x - y‖⁻¹ * f ‖y‖ ≤ ∫ (x : Space), ‖x‖⁻¹ * f ‖x‖
  rw [ibip u.ne f, irad fun r => r⁻¹*f r]
  --> ⊢ ∫ (r : ℝ) in Set.Ioi 0, ker 0 ‖x‖ r * f r ≤ ∫ (r : ℝ) in Set.Ioi 0, 4 * π * r ^ 2 * (r⁻¹ * f r)
  have := u.p
  --> this : 0 < ‖x‖
  refine integral_mono_of_nonneg (ae_restrict_of_forall_mem measurableSet_Ioi fun r h => mul_nonneg (ker0 0 u.p h) (sq_nonneg _))
    (by simpa [mul_assoc] using ((integrable_fun_norm_addHaar volume (f := fun r => r⁻¹*f r)).1 i).const_mul (4*π)) (ae_restrict_of_forall_mem measurableSet_Ioi fun r (h : 0 < r) => ?_)
  --> r : ℝ;  h : 0 < r  ⊢ (fun r => ker 0 ‖x‖ r * f r) r ≤ (fun r => 4 * π * r ^ 2 * (r⁻¹ * f r)) r
  simp only [← mul_assoc]; refine mul_le_mul_of_nonneg_right ?_ (sq_nonneg _)
  --> ⊢ ker 0 ‖x‖ r ≤ 4 * π * r ^ 2 * r⁻¹
  simp [ker]; field_simp; /-> ⊢ 2 * (‖x‖ + r - |‖x‖ - r|) ≤ ‖x‖ * 4 -/ grind
def RF (y w c : ℕ) : M1 := ∑ k ∈ range (sz y), ∑ l ∈ range (sl y), cf y w c k l • mo ⟨rt y w c k l, by
  --> ⊢ 1 / 4 ≤ rt y w c k l
  unfold rt; split_ifs <;> linarith [nu0 (w*(1-k/2)), nu0 (w*(k/2)), nu0 c]⟩ 0 0 (pw y k l)
lemma one_eq (κ n y w c) : cc (mo κ 0 0 n) (RF y w c) = one y w c n κ := by
  simp only [RF, map_sum, map_smul, cc_mo, one, mul_sum, smul_eq_mul, fa]; congr! 2; /-> a✝¹ : x✝¹ ∈ range (sz y);  a✝ : x✝ ∈ range (sl y)  ⊢ cf y w c x✝¹ x✝ * (4 * π * (↑(n + pw y x✝¹ x✝ + 1).factorial / (↑κ + rt y w c x✝¹ x✝) ^ (n + pw y x✝¹ x✝ + 2))) = 4 * π * (cf y w c x✝¹ x✝ * (↑(n + pw y x✝¹ x✝ + 1).factorial / (↑κ + rt y w c x✝¹ x✝) ^ (n + pw y x✝¹ x✝ + 2))) -/ ring
lemma ov_eq (Y W C y w c) : cc (RF Y W C) (RF y w c) = ov Y W C y w c := by
  rw [RF]; simp only [map_sum, map_smul, LinearMap.sum_apply, LinearMap.smul_apply, one_eq]; /-> ⊢ ∑ x ∈ range (sz Y), ∑ x_1 ∈ range (sl Y), cf Y W C x x_1 • one y w c (pw Y x x_1) (rt Y W C x x_1) = ov Y W C y w c -/ rfl
lemma ka0 (w c) : 1/4 ≤ ka w c := by unfold ka; /-> ⊢ 1 / 4 ≤ 1 + nu w ^ 2 - nu c ^ 2 -/ nlinarith [nu0 w, nu0 c]
def kap (w c : ℕ) : Ka := ⟨√(ka w c), le_sqrt_of_sq_le (by linarith [ka0 w c])⟩
lemma kap2 (w c) : (kap w c).1^2 = ka w c := sq_sqrt (by linarith [ka0 w c])
lemma RF_eq (w c p) : hh p (RF 0 w c)+ka w c/2*nn p (RF 0 w c) = cc p (RF 2 w c) := by
  simp only [RF, map_sum, show sz 0 = sz 2 from rfl, mul_sum, ← sum_add_distrib]
  --> ⊢ ∑ x ∈ range (sz 2), ∑ x_1 ∈ range (sl 0), ((hh p) (cf 0 w c x x_1 • mo ⟨rt 0 w c x x_1, ⋯⟩ 0 0 (pw 0 x x_1)) + ka w c / 2 * (nn p) (cf 0 w c x x_1 • mo ⟨rt 0 w c x x_1, ⋯⟩ 0 0 (pw 0 x x_1))) = ∑ x ∈ range (sz 2), ∑ x_1 ∈ range (sl 2), (cc p) (cf 2 w c x x_1 • mo ⟨rt 2 w c x x_1, ⋯⟩ 0 0 (pw 2 x x_1))
  refine sum_congr rfl fun k _ => ?_
  --> k : ℕ;  x✝ : k ∈ range (sz 2)
  --> ⊢ ∑ x ∈ range (sl 0), ((hh p) (cf 0 w c k x • mo ⟨rt 0 w c k x, ⋯⟩ 0 0 (pw 0 k x)) + ka w c / 2 * (nn p) (cf 0 w c k x • mo ⟨rt 0 w c k x, ⋯⟩ 0 0 (pw 0 k x))) = ∑ x ∈ range (sl 2), (cc p) (cf 2 w c k x • mo ⟨rt 2 w c k x, ⋯⟩ 0 0 (pw 2 k x))
  have := mo_eq ⟨5/4,by norm_num⟩ 0 0 k p
  --> this : ((kk ↑⟨5 / 4, ⋯⟩) p) (mo ⟨5 / 4, ⋯⟩ 0 0 k) = (cc p) ((2 * ↑⟨5 / 4, ⋯⟩ * (↑(0 + k) + 1)) • mo ⟨5 / 4, ⋯⟩ 0 0 k - ((↑k * (↑k + 1 + 2 * ↑0)) • mo ⟨5 / 4, ⋯⟩ 0 0 (k - 1) + (↑0 * ↑(0 - 1) * ‖0‖ ^ 2) • mo ⟨5 / 4, ⋯⟩ 0 (0 - 2) (k + 1)))
  simp at this
  --> this : ((kk (5 / 4)) p) (mo ⟨5 / 4, ⋯⟩ 0 0 k) = 2 * (5 / 4) * (↑k + 1) * (cc p) (mo ⟨5 / 4, ⋯⟩ 0 0 k) - ↑k * (↑k + 1) * (cc p) (mo ⟨5 / 4, ⋯⟩ 0 0 (k - 1))
  simp [sl,sum_range_succ,rt,cf,pw,hh_kk (5/4),this,nn_mo]; ring
lemma odd_int {f : Space → ℝ} (h : ∀ x, f (-x) = -f x) : ∫ x, f x = 0 := by
  have := integral_neg_eq_self f volume; simp only [h, integral_neg] at this; linarith
lemma RF_ker {w c} (a : w < 3) (b : c < 2) (n : ℕ) : ((kap w c).1*(n+1) = 1 ∧ ∀ p ∈ Ew (kap w c) n, cc p (RF 1 w c) = 0) ∨ 1 ≤ 4*|(kap w c).1*(n+1)-1| := by
  have K := kap2 w c; have P := kpos (kap w c)
  --> K : ↑(kap w c) ^ 2 = ka w c;  P : 0 < ↑(kap w c)
  obtain ⟨rfl,rfl⟩ | h | ⟨h,rfl⟩ : (w = 0 ∧ c = 1) ∨ (w = 0 ↔ c = 0) ∨ (w ≠ 0 ∧ c = 0) := by omega
  --> ⊢ (↑(kap 0 1) * (↑n + 1) = 1 ∧ ∀ p ∈ Ew (kap 0 1) n, (cc p) (RF 1 0 1) = 0) ∨ 1 ≤ 4 * |↑(kap 0 1) * (↑n + 1) - 1|
  · right; grw [← le_abs_self]; norm_num [ka,nu] at K
    --> K : ↑(kap 0 1) ^ 2 = 7 / 4  ⊢ 1 ≤ 4 * (↑(kap 0 1) * (↑n + 1) - 1)
    have : 5/4 ≤ (kap 0 1).1 := by nlinarith
    nlinarith [n.cast_nonneg (α := ℝ)]
  · rw [show kap w c = k1 by simp [kap,k1,ka,nu,h]]
    --> ⊢ (↑k1 * (↑n + 1) = 1 ∧ ∀ p ∈ Ew k1 n, (cc p) (RF 1 w c) = 0) ∨ 1 ≤ 4 * |↑k1 * (↑n + 1) - 1|
    rcases n with _|n
    --> ⊢ (↑k1 * (↑0 + 1) = 1 ∧ ∀ p ∈ Ew k1 0, (cc p) (RF 1 w c) = 0) ∨ 1 ≤ 4 * |↑k1 * (↑0 + 1) - 1|
    · refine .inl ⟨by simp [k1], show Ew k1 0 ≤ LinearMap.ker (cc.flip (RF 1 w c)) from ?_⟩
      --> ⊢ Ew k1 0 ≤ (cc.flip (RF 1 w c)).ker
      simp [Ew,s1,one_eq]
      --> ⊢ one 1 w c 0 ↑k1 = 0
      interval_cases w <;> interval_cases c <;> simp at h <;> norm_num [one,sz,sl,sum_range_succ,cf,fa,pw,rt,k1,nu,sg,hs,jv,hc,dn,Nat.factorial,Nat.choose] <;> ring
    --> ⊢ (↑k1 * (↑(n + 1) + 1) = 1 ∧ ∀ p ∈ Ew k1 (n + 1), (cc p) (RF 1 w c) = 0) ∨ 1 ≤ 4 * |↑k1 * (↑(n + 1) + 1) - 1|
    · right; grw [← le_abs_self]; simp [k1]; /-> ⊢ 1 ≤ 4 * (↑n + 1) -/ linarith [n.cast_nonneg (α := ℝ)]
  --> ⊢ (↑(kap w 0) * (↑n + 1) = 1 ∧ ∀ p ∈ Ew (kap w 0) n, (cc p) (RF 1 w 0) = 0) ∨ 1 ≤ 4 * |↑(kap w 0) * (↑n + 1) - 1|
  · rw [show kap w 0 = k2 by simp [kap,k2,ka,nu,h]]
    --> ⊢ (↑k2 * (↑n + 1) = 1 ∧ ∀ p ∈ Ew k2 n, (cc p) (RF 1 w 0) = 0) ∨ 1 ≤ 4 * |↑k2 * (↑n + 1) - 1|
    rcases n with _|_|n
    --> ⊢ (↑k2 * (↑0 + 1) = 1 ∧ ∀ p ∈ Ew k2 0, (cc p) (RF 1 w 0) = 0) ∨ 1 ≤ 4 * |↑k2 * (↑0 + 1) - 1|
    · right; /-> ⊢ 1 ≤ 4 * |↑k2 * (↑0 + 1) - 1| -/ norm_num [k2]
    --> ⊢ (↑k2 * (↑(0 + 1) + 1) = 1 ∧ ∀ p ∈ Ew k2 (0 + 1), (cc p) (RF 1 w 0) = 0) ∨ 1 ≤ 4 * |↑k2 * (↑(0 + 1) + 1) - 1|
    · refine .inl ⟨by norm_num [k2], show Ew k2 1 ≤ LinearMap.ker (cc.flip (RF 1 w 0)) from sup_le ?_ ?_⟩
      --> ⊢ ℝ ∙ s2 k2 ≤ (cc.flip (RF 1 w 0)).ker
      · simp [s2,s1,one_eq]
        --> ⊢ one 1 w 0 0 ↑k2 - ↑k2 * one 1 w 0 1 ↑k2 = 0
        interval_cases w <;> simp at h <;> norm_num [one,sz,sl,sum_range_succ,cf,fa,pw,rt,k2,nu,sg,hs,jv,hc,dn,Nat.factorial,Nat.choose] <;> ring
      --> ⊢ (moP k2).range ≤ (cc.flip (RF 1 w 0)).ker
      · rintro _ ⟨v,rfl⟩; /-> v : Space  ⊢ (moP k2) v ∈ (cc.flip (RF 1 w 0)).ker -/ exact odd_int fun x => by simp [moP,RF,mo]
    --> ⊢ (↑k2 * (↑(n + 1 + 1) + 1) = 1 ∧ ∀ p ∈ Ew k2 (n + 1 + 1), (cc p) (RF 1 w 0) = 0) ∨ 1 ≤ 4 * |↑k2 * (↑(n + 1 + 1) + 1) - 1|
    · right; grw [← le_abs_self]; simp [k2]; /-> ⊢ 1 ≤ 4 * (2⁻¹ * (↑n + 1 + 1 + 1) - 1) -/ linarith [n.cast_nonneg (α := ℝ)]
lemma T.Lap {f : Space → ℝ} (t : Dc 0 f) {x} (u : U x) : Lap f x (Li.lap id f x) := by
  refine ⟨.toLp 2 fun k => D (ee k) f x, _, fun k => ?_, rfl⟩
  --> k : Fin 3
  --> ⊢ D2 (fun t => f (x + t • ee k)) 0 ((WithLp.toLp 2 fun k => D (ee k) f x).ofLp k) (D (id (ee k)) (D (id (ee k)) f) x)
  have d (s : ℝ) : HasDerivAt (fun s : ℝ => x+s • ee k) (ee k) s := by simpa using ((hasDerivAt_id s).smul_const (ee k)).const_add x
  have u' : U (x+(0:ℝ) • ee k) := by simpa
  exact ⟨fun s => D (ee k) f (x+s • ee k), ((d 0).continuousAt.eventually u'.ev).mono fun s u => (T.df t u).hasFDerivAt.comp_hasDerivAt s (d s), by simp,
    by have := ((T.d t (ee k)).df u').hasFDerivAt.comp_hasDerivAt 0 (d 0); /-> this : HasDerivAt (D (ee k) f ∘ fun s => x + s • ee k) ((fderiv ℝ (D (ee k) f) (x + 0 • ee k)) (ee k)) 0  ⊢ HasDerivAt (fun s => D (ee k) f (x + s • ee k)) (D (id (ee k)) (D (id (ee k)) f) x) 0 -/ exact this.congr_deriv (by simp [D])⟩
lemma strong {f g : M1} {e : ℝ} (h : ∀ p, hh p f = e*nn p f+cc p g) : ∀ᵐ x, Hx f.1 x (e*f.1 x+g.1 x/‖x‖) := by
  have t := ((dd f).lap id).add ((((dd f).cm e).up.add (lr.inv.lm ((dd f).add (dd g)))).cm 2).up
  --> t : T 2 (fun x => ‖x‖ / 4) fun x => lap id (↑f) x + 2 * (e * ↑f x + ‖x‖⁻¹ * (↑f x + ↑g x))
  filter_upwards [ae_eq_zero_of_integral_contDiff_smul_eq_zero t.int.locallyIntegrable fun p a b => by
    --> p : Space → ℝ;  a : ContDiff ℝ (↑⊤) p;  b : HasCompactSupport p
    --> ⊢ ∫ (x : Space), p x • (lap id (↑f) x + 2 * (e * ↑f x + ‖x‖⁻¹ * (↑f x + ↑g x))) = 0
    let P : M1 := ⟨p,Test.dc ⟨a,b⟩⟩
    rw [((HI.of ((dd P).ii ((dd f).lap id))).add ((((HI.of ((dd P).ii (dd f))).cm e).add (hpot lr.inv P (f+g))).cm 2)).eq (.of_forall fun x => by simp [P]; /-> x : Space  ⊢ p x * … = p x * lap id (↑f) x + 2 * (e * (p x * ↑f x) + ‖x‖⁻¹ * (p x * (↑f x + ↑g x))) -/ ring)]
    --> ⊢ (∫ (x : Space), ↑P x * lap id (↑f) x) + 2 * ((e * ∫ (x : Space), ↑P x * ↑f x) + ((pot (fun x => ‖x‖⁻¹) ⋯) P) (f + g)) = 0
    have := h P; simp [hh,kin_lap,nn_eq,ip,cc] at this ⊢; linarith, aeU (E := Space)] with x h u
  --> x : Space;  h : lap id (↑f) x + 2 * (e * ↑f x + ‖x‖⁻¹ * (↑f x + ↑g x)) = 0;  u : U x
  exact ((dd f).Lap u).cg (fun _ => rfl) (by linear_combination -h)
lemma strong0 {f : M1} {e : ℝ} (h : ∀ p, hh p f = e*nn p f) : ∀ᵐ x, Hx f.1 x (e*f.1 x) := by
  simpa using strong (f := f) (g := 0) (e := e) (fun p => by simp [h])
lemma HO {c} (l : c < 2) : ∀ᵐ x, Hx (O c).1 x (-nu c^2/2*(O c).1 x) := strong0 fun p => by
  --> ⊢ (hh p) (O c) = -nu c ^ 2 / 2 * (nn p) (O c)
  interval_cases c
  --> l : 0 < 2  ⊢ (hh p) (O 0) = -nu 0 ^ 2 / 2 * (nn p) (O 0)
  · rw [O0,hh1]; /-> ⊢ -1 / 2 * (nn p) (s1 k1) = -nu 0 ^ 2 / 2 * (nn p) (s1 k1) -/ norm_num [nu]
  --> l : 1 < 2  ⊢ (hh p) (O 1) = -nu 1 ^ 2 / 2 * (nn p) (O 1)
  · rw [O1,hh2 (s2E _)]; /-> ⊢ -1 / 8 * (nn p) (s2 k2) = -nu 1 ^ 2 / 2 * (nn p) (s2 k2) -/ norm_num [nu]
lemma H2_tn {f g a b : Space → ℝ} (h : ∀ᵐ x, Hx f x (a x)) (j : ∀ᵐ x, Hx g x (b x)) : ∀ᵐ x, H2 (fun x => f x.1*g x.2) x (g x.2*a x.1+f x.1*b x.2) := by
  filter_upwards [Measure.quasiMeasurePreserving_fst.ae h, Measure.quasiMeasurePreserving_snd.ae j] with x h j
  --> x : E2;  h : Hx f x.1 (a x.1);  j : Hx g x.2 (b x.2)
  exact ⟨_,_,(h.cm _).cg (fun _ => mul_comm _ _) rfl,j.cm (f x.1),rfl⟩
lemma H2_sym (f g : DD E2) {a b : E2 → ℝ} (h : ∀ᵐ x, H2 f.1 x (a x)) (j : ∀ᵐ x, H2 g.1 x (b x)) : ∫ x, (f.1 x*b x-g.1 x*a x) = 0 := by
  have k (A : Space → E2) : HI (fun x => f.1 x*lap A g.1 x-g.1 x*lap A f.1 x) 0 :=
    ((HI.of ((dd f).ii ((dd g).lap A))).sub (.of ((dd g).ii ((dd f).lap A)))).cg (fun _ => rfl) (by linarith [kin_lap A f g, kin_lap A g f, kinc A f g])
  rw [(((k (·,0)).add (k (0,·))).cm (-1/2)).eq]; /-> ⊢ -1 / 2 * (0 + 0) = 0 -/ simp
  --> ⊢ ∀ᵐ (x : E2), ↑f x * b x - ↑g x * a x = -1 / 2 * (↑f x * lap (fun x => (x, 0)) (↑g) x - ↑g x * lap (fun x => (x, 0)) (↑f) x + (↑f x * lap (fun x => (0, x)) (↑g) x - ↑g x * lap (fun x => (0, x)) (↑f) x))
  filter_upwards [h,j,aeU (E := E2)] with ⟨x,y⟩ ⟨_,_,p,q,e⟩ ⟨_,_,P,Q,E⟩ u
  --> x y : Space;  w✝³ w✝² : ℝ;  p : Hx (fun y_1 => ↑f (y_1, (x, y).2)) (x, y).1 w✝³
  --> q : Hx (fun y_1 => ↑f ((x, y).1, y_1)) (x, y).2 w✝²;  e : a (x, y) = w✝³ + w✝²;  w✝¹ w✝ : ℝ
  --> P : Hx (fun y_1 => ↑g (y_1, (x, y).2)) (x, y).1 w✝¹
  --> Q : Hx (fun y_1 => ↑g ((x, y).1, y_1)) (x, y).2 w✝;  E : b (x, y) = w✝¹ + w✝;  u : U (x, y)
  --> ⊢ ↑f (x, y) * b (x, y) - ↑g (x, y) * a (x, y) = -1 / 2 * (↑f (x, y) * lap (fun x => (x, 0)) ↑g (x, y) - ↑g (x, y) * lap (fun x => (x, 0)) ↑f (x, y) + (↑f (x, y) * lap (fun x => (0, x)) ↑g (x, y) - ↑g (x, y) * lap (fun x => (0, x)) ↑f (x, y)))
  rw [Lap.eq p (dd f) u (·,0) (by simp), Lap.eq q (dd f) u (0,·) (by simp), Lap.eq P (dd g) u (·,0) (by simp), Lap.eq Q (dd g) u (0,·) (by simp), e, E]; /-> ⊢ ↑f (x, y) * (w✝¹ + w✝) - ↑g (x, y) * (w✝³ + w✝²) = -1 / 2 * (↑f (x, y) * (-2 * (w✝¹ + (fun y_1 => ↑g (y_1, (x, y).2)) (x, y).1 / ‖(x, y).1‖)) - ↑g (x, y) * (-2 * (w✝³ + (fun y_1 => ↑f (y_1, (x, y).2)) (x, y).1 / ‖(x, y).1‖)) + (↑f (x, y) * (-2 * (w✝ + (fun y_1 => ↑g ((x, y).1, y_1)) (x, y).2 / ‖(x, y).2‖)) - ↑g (x, y) * (-2 * (w✝² + (fun y_1 => ↑f ((x, y).1, y_1)) (x, y).2 / ‖(x, y).2‖)))) -/ ring
def Pr (F : E2 → ℝ) (c : Space → ℝ) (x : Space) := ∫ y, F (x,y)*c y
def WN (N : DD E2) (x : E2) := Wt x*N.1 x
lemma tWN (N) : Dc 1 (WN N) := tW.lm (dd N)
lemma iHart {f : Space → ℝ} (t : Dc 0 f) : ∀ᵐ x : Space, Integrable fun y => ‖x-y‖⁻¹*f y := by
  filter_upwards [(lu.inv.lm (T.tn (tex le_rfl) t)).int.prod_right_ae] with x h
  --> x : Space;  h : Integrable (fun y => (uu (x, y))⁻¹ * (rexp (-(1 / 4 * ‖x‖)) * f y)) volume
  exact (h.div_const (exp (-(1/4*‖x‖)))).congr (.of_forall fun y => by simp only [uu]; /-> y : Space  ⊢ ‖x - y‖⁻¹ * (rexp (-(1 / 4 * ‖x‖)) * f y) / rexp (-(1 / 4 * ‖x‖)) = ‖x - y‖⁻¹ * f y -/ field_simp)
lemma aeUU : ∀ᵐ x : Space, ∀ᵐ y : Space, U (x,y) := Measure.ae_ae_of_ae_prod (aeU (E := E2))
lemma iPr {n} {F : E2 → ℝ} (t : Dc n F) (c : M1) (l : n ≤ 2 := by omega) : Integrable fun x : E2 => F x*c.1 x.2 := (T.ml t ((dd c).z.pull p2 m2)).int
lemma Pr_bd (N : DD E2) {c} (l : c < 2) : MemLp (fun x => √‖x‖*Pr (WN N) (O c).1 x) 2 ∧ ∫ x, (√‖x‖*Pr (WN N) (O c).1 x)^2 ≤ 19*BW 1 N N := by
  have I := (hpot (tW.ml (ls.t.pow 1)) N N).1
  --> I : Integrable (fun x => Wt x * ss x ^ 1 * (↑N x * ↑N x)) volume
  have m : AEStronglyMeasurable (fun x => √‖x‖*Pr (WN N) (O c).1 x) volume := .mul (by fun_prop) (iPr (tWN N) (O c)).integral_prod_left.1
  have b : ∀ᵐ x, (√‖x‖*Pr (WN N) (O c).1 x)^2 ≤ 19*∫ y, Wt (x,y)*ss (x,y)^1*(N.1 (x,y)*N.1 (x,y)) := by
    filter_upwards [I.prod_right_ae, (iPr (tWN N) (O c)).prod_right_ae, iHart ((dd (O c)).mm (dd (O c))), aeUU, aeU (E := Space)] with x i j k v u
    --> x : Space;  i : Integrable (fun y => Wt (x, y) * ss (x, y) ^ 1 * (↑N (x, y) * ↑N (x, y))) volume
    --> j : Integrable (fun y => WN N (x, y) * ↑(O c) y) volume
    --> k : Integrable (fun y => ‖x - y‖⁻¹ * (↑(O c) y * ↑(O c) y)) volume;  v : ∀ᵐ (y : Space), U (x, y)
    --> u : U x
    have p := u.p
    --> p : 0 < ‖x‖
    have A : ∫ y, ‖x-y‖⁻¹*((O c).1 y*(O c).1 y) ≤ _ := (hart_le l u)
    --> A : ∫ (y : Space), ‖x - y‖⁻¹ * (↑(O c) y * ↑(O c) y) ≤ 2 * π
    have B := ccO l
    --> B : (cc (O c)) (O c) ≤ 2 * π
    have := (HI.cm (a := Pr (WN N) (O c).1 x) ⟨j,rfl⟩ (2*‖x‖*Pr (WN N) (O c).1 x)).le (((HI.of i).cm 19).add ((((HI.of k).cm 2).add (hpot lr.inv (O c) (O c))).cm (‖x‖*Pr (WN N) (O c).1 x^2/19))) (v.mono fun y v => by
      --> y : Space;  v : U (x, y)
      --> ⊢ 2 * ‖x‖ * Pr (WN N) (↑(O c)) x * (WN N (x, y) * ↑(O c) y) ≤ 19 * (Wt (x, y) * ss (x, y) ^ 1 * (↑N (x, y) * ↑N (x, y))) + ‖x‖ * Pr (WN N) (↑(O c)) x ^ 2 / 19 * (2 * (‖x - y‖⁻¹ * (↑(O c) y * ↑(O c) y)) + ‖y‖⁻¹ * (↑(O c) y * ↑(O c) y))
      generalize Pr (WN N) (O c).1 x = t
      --> t : ℝ  ⊢ 2 * ‖x‖ * t * (WN N (x, y) * ↑(O c) y) ≤ … + ‖x‖ * t ^ 2 / 19 * …
      obtain ⟨-,q,r,s⟩ := v.ps
      --> q : 0 < ‖(x, y).2‖;  r : 0 < uu (x, y);  s : 0 < ss (x, y)
      have w : 0 < Wt (x,y) := by unfold Wt; /-> ⊢ 0 < ss (x, y) ^ 2 / (‖(x, y).1‖ * ‖(x, y).2‖ * uu (x, y)) -/ positivity
      have z : ‖x‖*Wt (x,y)/ss (x,y) ≤ 2*‖x-y‖⁻¹+‖y‖⁻¹ := by
        simp only [Wt,ss,uu] at q r s ⊢; field_simp; /-> q : 0 < ‖y‖;  r : 0 < ‖x - y‖;  s : 0 < ‖x‖ + ‖y‖  ⊢ ‖x‖ + ‖y‖ ≤ ‖y‖ * 2 + ‖x - y‖ -/ linarith [norm_sub_norm_le x y]
      calc _ ≤ 19*(Wt (x,y)*ss (x,y)*N.1 (x,y)^2)+‖x‖*t^2/19*(O c).1 y^2*(‖x‖*Wt (x,y)/ss (x,y)) := by
            simp only [WN]; field_simp; /-> ⊢ 2 * ‖x‖ * t * ↑N (x, y) * ↑(O c) y * 19 * ss (x, y) ≤ ↑N (x, y) ^ 2 * 19 ^ 2 * ss (x, y) ^ 2 + ‖x‖ ^ 2 * t ^ 2 * ↑(O c) y ^ 2 -/ nlinarith [sq_nonneg (19*ss (x,y)*N.1 (x,y)-‖x‖*t*(O c).1 y)]
        _ ≤ _ := by grw [z]; apply le_of_eq; /-> ⊢ … + ‖x‖ * t ^ 2 / 19 * ↑(O c) y ^ 2 * (2 * ‖x - y‖⁻¹ + ‖y‖⁻¹) = … -/ ring)
    --> this : 2 * ‖x‖ * Pr (WN N) (↑(O c)) x * Pr (WN N) (↑(O c)) x ≤ (19 * ∫ (x_1 : Space), Wt (x, x_1) * ss (x, x_1) ^ 1 * (↑N (x, x_1) * ↑N (x, x_1))) + ‖x‖ * Pr (WN N) (↑(O c)) x ^ 2 / 19 * (2 * ∫ (x_1 : Space), ‖x - x_1‖⁻¹ * (↑(O c) x_1 * ↑(O c) x_1) ∂volume + ((pot (fun x => ‖x‖⁻¹) ⋯) (O c)) (O c))
    change _ ≤ _+_*(_+cc _ _) at this
    --> this : … ≤ … + ‖x‖ * Pr (WN N) (↑(O c)) x ^ 2 / 19 * (… + (cc (O c)) (O c))
    grw [A, B, pi_lt_d2.le] at this
    --> this : … ≤ … + ‖x‖ * Pr (WN N) (↑(O c)) x ^ 2 / 19 * (2 * (2 * 3.15) + 2 * 3.15)
    rw [mul_pow, sq_sqrt p.le]; /-> ⊢ ‖x‖ * Pr (WN N) (↑(O c)) x ^ 2 ≤ 19 * ∫ (y : Space), Wt (x, y) * ss (x, y) ^ 1 * (↑N (x, y) * ↑N (x, y)) -/ nlinarith [mul_nonneg p.le (sq_nonneg (Pr (WN N) (O c).1 x))]
  have J := I.integral_prod_left.const_mul 19
  --> J : Integrable (fun x => 19 * ∫ (y : Space), Wt (x, y) * ss (x, y) ^ 1 * (↑N (x, y) * ↑N (x, y))) volume
  have K := J.mono' (m.pow 2) (b.mono fun x h => by rwa [Pi.pow_apply, norm_of_nonneg (sq_nonneg _)])
  --> K : Integrable ((fun x => √‖x‖ * Pr (WN N) (↑(O c)) x) ^ 2) volume
  exact ⟨(memLp_two_iff_integrable_sq m).2 K, (integral_mono_ae K J b).trans (by rw [integral_const_mul, ← integral_prod _ I]; /-> ⊢ 19 * ∫ (z : Space × Space), Wt z * ss z ^ 1 * (↑N z * ↑N z) ∂volume.prod volume ≤ 19 * ((BW 1) N) N -/ rfl)⟩
def vec (N : DD E2) {c} (l : c < 2) : H1 := (Pr_bd N l).1.toLp
lemma vec_le (N) {c} (l : c < 2) : ‖vec N l‖^2 ≤ 19*BW 1 N N := by
  rw [← real_inner_self_eq_norm_sq, vec, inn_lp]; /-> ⊢ ∫ (x : Space), √‖x‖ * Pr (WN N) (↑(O c)) x * (√‖x‖ * Pr (WN N) (↑(O c)) x) ≤ 19 * ((BW 1) N) N -/ simpa only [sq] using (Pr_bd N l).2
lemma vec_in (N) {c} (l : c < 2) (p : M1) : HI (fun x => WN N x*(p.1 x.1*(O c).1 x.2)) (inner ℝ (vec N l) (JJ p)) := by
  have i := T.ii (tWN N) ((dd p).tn (dd (O c)))
  --> i : Integrable (fun x => WN N x * (↑p x.1 * ↑(O c) x.2)) volume
  refine ⟨i, (integral_prod _ i).trans (.trans (intU fun x u => ?_) (inn_lp (Pr_bd N l).1 (jl2 (dd p))).symm)⟩
  --> x : Space;  u : U x
  --> ⊢ ∫ (y : Space), WN N (x, y) * (↑p (x, y).1 * ↑(O c) (x, y).2) = √‖x‖ * Pr (WN N) (↑(O c)) x * (↑p x / √‖x‖)
  have := u.p; simp only [mul_left_comm _ (p.1 x), integral_const_mul, Pr]; /-> this : 0 < ‖x‖  ⊢ ↑p x * ∫ (a : Space), WN N (x, a) * ↑(O c) a = (√‖x‖ * ∫ (y : Space), WN N (x, y) * ↑(O c) y) * (↑p x / √‖x‖) -/ field_simp
lemma vec_src (w) {c} (l : c < 2) : vec (src w) l = JJ (RF 1 w c) := by
  refine MemLp.toLp_congr (Pr_bd _ l).1 (jl2 (dd _)) ?_
  --> ⊢ (fun x => √‖x‖ * Pr (WN (src w)) (↑(O c)) x) =ᵐ[volume] fun x => ↑(RF 1 w c) x / √‖x‖
  filter_upwards [iHart ((dd (O 0)).mm (dd (O c))), iHart ((dd (O w)).mm (dd (O c))), aeUU, aeU (E := Space)] with x i j v u
  --> x : Space;  i : Integrable (fun y => ‖x - y‖⁻¹ * (↑(O 0) y * ↑(O c) y)) volume
  --> j : Integrable (fun y => ‖x - y‖⁻¹ * (↑(O w) y * ↑(O c) y)) volume;  v : ∀ᵐ (y : Space), U (x, y)
  --> u : U x  ⊢ √‖x‖ * Pr (WN (src w)) (↑(O c)) x = ↑(RF 1 w c) x / √‖x‖
  have n w : HI (fun y => (O w).1 y*(O c).1 y) _ := ⟨(dd _).ii (dd _), (nn_eq _ _).symm.trans (nnO w c)⟩
  --> n : ∀ (w : ℕ), HI (fun y => ↑(O w) y * ↑(O c) y) (4 * π * hc (nu w) (nu c) 0) volume
  have p := u.p; have z : nu 0 = 1 := rfl
  --> p : 0 < ‖x‖
  rw [eq_div_iff (by positivity), mul_right_comm, mul_self_sqrt p.le, Pr,
    (((HI.sub ⟨i,hart 0 c u⟩ ((n 0).cm (jv w))).cm (ob (nu w) x)).add ((HI.sub ⟨j,hart w c u⟩ ((n w).cm (jv w))).cm (sg w*ob 1 x))).eq (v.mono fun y v => by
      --> y : Space;  v : U (x, y)
      --> ⊢ WN (src w) (x, y) * ↑(O c) y = ob (nu w) x * (‖x - y‖⁻¹ * (↑(O 0) y * ↑(O c) y) - jv w * (↑(O 0) y * ↑(O c) y)) + sg w * ob 1 x * (‖x - y‖⁻¹ * (↑(O w) y * ↑(O c) y) - jv w * (↑(O w) y * ↑(O c) y))
      simp only [WN, src_eq w v, psi, O_eq, uu, z]; /-> ⊢ (‖x - y‖⁻¹ - jv w) * (ob (nu w) x * ob 1 y + sg w * (ob 1 x * ob (nu w) y)) * ob (nu c) y = ob (nu w) x * (‖x - y‖⁻¹ * (ob 1 y * ob (nu c) y) - jv w * (ob 1 y * ob (nu c) y)) + sg w * ob 1 x * (‖x - y‖⁻¹ * (ob (nu w) y * ob (nu c) y) - jv w * (ob (nu w) y * ob (nu c) y)) -/ ring)]
  --> ⊢ ‖x‖ * (ob (nu w) x * (4 * π / ‖x‖ * (hc (nu 0) (nu c) 0 - rexp (-((nu 0 + nu c) * ‖x‖)) * ∑ l ∈ range 4, hc (nu 0) (nu c) l * ‖x‖ ^ l) - jv w * (4 * π * hc (nu 0) (nu c) 0)) + sg w * ob 1 x * (4 * π / ‖x‖ * (hc (nu w) (nu c) 0 - rexp (-((nu w + nu c) * ‖x‖)) * ∑ l ∈ range 4, hc (nu w) (nu c) l * ‖x‖ ^ l) - jv w * (4 * π * hc (nu w) (nu c) 0))) = ↑(RF 1 w c) x
  simp [RF,sz,sl,sum_range_succ,cf,mo,pw,rt,hs,z,ob]
  simp only [add_mul _ _ ‖x‖, neg_add, exp_add, one_mul]; field_simp; ring
lemma vec_add (N M) {c} (l : c < 2) : vec (N+M) l = vec N l+vec M l := dind k1 (P := fun x => inner ℝ (vec (N+M) l) x = inner ℝ (vec N l+vec M l) x) (isClosed_eq (by fun_prop) (by fun_prop))
  (fun s p _ => by rw [← map_sum, inner_add_left, ← (vec_in (N+M) l _).2]; exact ((vec_in N l _).add (vec_in M l _)).eq (.of_forall fun x => by simp only [WN, Submodule.coe_add, Pi.add_apply]; ring)) |> ext_inner_right ℝ
lemma tF (w) : Dc 0 (FF w) := ls.t.lm (dd _)
def FN (w : ℕ) : DD E2 := ⟨fun x => ‖x.2‖/ss x*(xi x*FF w x), (ls.div l2 (by simp [ss])).lm (txi.lm (tF w))⟩
lemma FN_eq (w) {x} (u : U x) : WN (FN w) x = ‖x.1‖⁻¹*FF w x := by obtain ⟨a,b,c,d⟩ := u.ps; simp only [WN,FN,Wt,xi]; /-> a : 0 < ‖x.1‖;  b : 0 < ‖x.2‖;  c : 0 < uu x;  d : 0 < ss x  ⊢ ss x ^ 2 / (‖x.1‖ * ‖x.2‖ * uu x) * (‖x.2‖ / ss x * (uu x / ss x * FF w x)) = ‖x.1‖⁻¹ * FF w x -/ field_simp
lemma vec_F (w N) {c d} (l : c < 2) (k : d < 2) : ip (Pr (FF w) (O c).1) (Pr (WN N) (O d).1) = inner ℝ (vec (FN w) l) (vec N k) := by
  rw [vec,vec,inn_lp]; refine integral_congr_ae ?_
  --> ⊢ (fun x => Pr (FF w) (↑(O c)) x * Pr (WN N) (↑(O d)) x) =ᵐ[volume] fun x => √‖x‖ * Pr (WN (FN w)) (↑(O c)) x * (√‖x‖ * Pr (WN N) (↑(O d)) x)
  filter_upwards [aeUU, aeU (E := Space)] with x v u
  --> x : Space;  v : ∀ᵐ (y : Space), U (x, y);  u : U x
  --> ⊢ Pr (FF w) (↑(O c)) x * Pr (WN N) (↑(O d)) x = √‖x‖ * Pr (WN (FN w)) (↑(O c)) x * (√‖x‖ * Pr (WN N) (↑(O d)) x)
  have : Pr (WN (FN w)) (O c).1 x = ‖x‖⁻¹*Pr (FF w) (O c).1 x := by
    rw [Pr,Pr,← integral_const_mul]; /-> ⊢ ∫ (y : Space), WN (FN w) (x, y) * ↑(O c) y = ∫ (a : Space), ‖x‖⁻¹ * (FF w (x, a) * ↑(O c) a) -/ exact integral_congr_ae (v.mono fun y v => by simp only [FN_eq w v, mul_assoc])
  rw [this, mul_mul_mul_comm, mul_self_sqrt u.p.le]; have := u.p; /-> this : 0 < ‖x‖  ⊢ Pr (FF w) (↑(O c)) x * Pr (WN N) (↑(O d)) x = ‖x‖ * (‖x‖⁻¹ * Pr (FF w) (↑(O c)) x * Pr (WN N) (↑(O d)) x) -/ field_simp
lemma weak {w c} (a : w < 3) (l : c < 2) (s : Sp w (XN w)) {f g : M1} (h : ∀ p, hh p f+ka w c/2*nn p f = cc p g) :
    inner ℝ (vec (FN w) l) (JJ g) = inner ℝ (vec (res w) l) (JJ f)-cc (RF 1 w c) f := by
  have := H2_sym ⟨_,tF w⟩ ⟨_,(dd f).tn (dd (O c))⟩ (H2_ae a s) (H2_tn (strong (f := f) (g := g) (e := -ka w c/2) fun p => by linarith [h p]) (HO l))
  --> this : ∫ (x : E2), ↑⟨FF w, ⋯⟩ x * (↑(O c) x.2 * (-ka w c / 2 * ↑f x.1 + ↑g x.1 / ‖x.1‖) + ↑f x.1 * (-nu c ^ 2 / 2 * ↑(O c) x.2)) - ↑⟨fun x => ↑f x.1 * ↑(O c) x.2, ⋯⟩ x * (en w * FF w x + Wt x * ↑(Ar w (XN w)) x) = 0
  rw [((vec_in (FN w) l g).sub (vec_in (Ar w (XN w)) l f)).eq (aeU.mono fun x u => by rw [FN_eq w u]; simp only [WN,ka,en]; ring)] at this
  --> this : inner ℝ (vec (FN w) l) (JJ g) - inner ℝ (vec (Ar w (XN w)) l) (JJ f) = 0
  rw [res, vec_add, vec_src, inner_add_left, JJi]; /-> ⊢ inner ℝ (vec (FN w) l) (JJ g) = inner ℝ (vec (Ar w (XN w)) l) (JJ f) + (cc (RF 1 w c)) f - (cc (RF 1 w c)) f -/ linarith
def XX (W C w c : ℕ) := ip (Pr (FF W) (O C).1) (Pr (WN (res w+src w)) (O c).1)
lemma rs_eq (w c) : rs w c = ‖JJ (RF 1 w c+RF 2 w c)‖^2 := by
  rw [← real_inner_self_eq_norm_sq, JJi]; simp [rs, ← ov_eq, ccc (RF 1 w c) (RF 2 w c)]; /-> ⊢ (cc (RF 1 w c)) (RF 1 w c) + 2 * (cc (RF 2 w c)) (RF 1 w c) + (cc (RF 2 w c)) (RF 2 w c) = (cc (RF 1 w c)) (RF 1 w c) + (cc (RF 2 w c)) (RF 1 w c) + ((cc (RF 2 w c)) (RF 1 w c) + (cc (RF 2 w c)) (RF 2 w c)) -/ ring
lemma XX_bd (s : ∀ w < 3, Sp w (XN w)) (W C w c) (e : ka W C = ka w c := by norm_num [ka,nu]) (A : W < 3 := by omega) (L : C < 2 := by omega) (a : w < 3 := by omega) (l : c < 2 := by omega) :
    |XX W C w c+XX w c W C-xx W C w c| ≤ 4*(19*NN W 1+rs W C+19*NN w 1+rs w c) := by
  have G {W C w c} (e : ka W C = ka w c) (A : W < 3) (L : C < 2) (a : w < 3) (l : c < 2) :
      |inner ℝ (vec (FN W) L-JJ (RF 0 W C)) (vec (res w) l+JJ (RF 1 w c+RF 2 w c))| ≤ 4*‖vec (res W) L-JJ (RF 1 W C+RF 2 W C)‖*‖vec (res w) l+JJ (RF 1 w c+RF 2 w c)‖ := by
    have E {n f} (m : f ∈ Ew (kap w c) n) p : hh p f+ka w c/2*nn p f = cc p (((kap w c).1*(n+1)-1) • f) := by
      rw [hh_kk (kap w c), mEg.1 (Ew_le _ _ m), kap2]; simp; /-> ⊢ 2 * ↑(kap w c) * (↑n + 1) * (cc p) f / 2 - (cc p) f = (↑(kap w c) * (↑n + 1) - 1) * (cc p) f -/ ring
    refine cross (kap w c) 4 (by simp) (fun n f m => ?_) fun n => (RF_ker a l n).imp_left fun ⟨z,k⟩ f m => ?_
    --> n : ℕ;  f : ↥M1;  m : f ∈ Ew (kap w c) n
    --> ⊢ (↑(kap w c) * (↑n + 1) - 1) * inner ℝ (vec (FN W) L - JJ (RF 0 W C)) (JJ f) = inner ℝ (vec (res W) L - JJ (RF 1 W C + RF 2 W C)) (JJ f)
    · have h := weak A L (s W A) (e ▸ E m); have j := E m (RF 0 W C); rw [hhc, nnc, ← e, RF_eq, ccc] at j
      --> h : inner ℝ (vec (FN W) L) (JJ ((↑(kap w c) * (↑n + 1) - 1) • f)) = inner ℝ (vec (res W) L) (JJ f) - (cc (RF 1 W C)) f
      --> j : (cc (RF 2 W C)) f = (cc (RF 0 W C)) ((↑(kap w c) * (↑n + 1) - 1) • f)
      simp only [map_smul, inner_smul_right, inner_sub_left, map_add, inner_add_left, JJi, smul_eq_mul] at h j ⊢; /-> h : (↑(kap w c) * (↑n + 1) - 1) * inner ℝ (vec (FN W) L) (JJ f) = …;  j : (cc (RF 2 W C)) f = (↑(kap w c) * (↑n + 1) - 1) * (cc (RF 0 W C)) f  ⊢ (↑(kap w c) * (↑n + 1) - 1) * (inner ℝ (vec (FN W) L) (JJ f) - (cc (RF 0 W C)) f) = inner ℝ (vec (res W) L) (JJ f) - ((cc (RF 1 W C)) f + (cc (RF 2 W C)) f) -/ linarith
    --> n : ℕ;  x✝ : ↑(kap w c) * (↑n + 1) = 1 ∧ ∀ p ∈ Ew (kap w c) n, (cc p) (RF 1 w c) = 0;  f : ↥M1
    --> m : f ∈ Ew (kap w c) n;  z : ↑(kap w c) * (↑n + 1) = 1
    --> k : ∀ p ∈ Ew (kap w c) n, (cc p) (RF 1 w c) = 0
    --> ⊢ inner ℝ (vec (res w) l + JJ (RF 1 w c + RF 2 w c)) (JJ f) = 0
    · have h := weak a l (s w a) (E m); have j := E m (RF 0 w c); rw [hhc, nnc, RF_eq, ccc] at j
      --> h : inner ℝ (vec (FN w) l) (JJ ((↑(kap w c) * (↑n + 1) - 1) • f)) = inner ℝ (vec (res w) l) (JJ f) - (cc (RF 1 w c)) f
      --> j : (cc (RF 2 w c)) f = (cc (RF 0 w c)) ((↑(kap w c) * (↑n + 1) - 1) • f)
      simp [z] at h j; simp only [map_add, inner_add_left, JJi]; /-> h : 0 = inner ℝ (vec (res w) l) (JJ f) - (cc (RF 1 w c)) f;  j : (cc (RF 2 w c)) f = 0  ⊢ inner ℝ (vec (res w) l) (JJ f) + ((cc (RF 1 w c)) f + (cc (RF 2 w c)) f) = 0 -/ linarith [k f m, ccc f (RF 1 w c)]
  have g := (abs_add_le _ _).trans (add_le_add (G e A L a l) (G e.symm a l A L))
  --> g : |inner ℝ (vec (FN W) L - JJ (RF 0 W C)) (vec (res w) l + JJ (RF 1 w c + RF 2 w c)) + inner ℝ (vec (FN w) l - JJ (RF 0 w c)) (vec (res W) L + JJ (RF 1 W C + RF 2 W C))| ≤ 4 * ‖vec (res W) L - JJ (RF 1 W C + RF 2 W C)‖ * ‖vec (res w) l + JJ (RF 1 w c + RF 2 w c)‖ + 4 * ‖vec (res w) l - JJ (RF 1 w c + RF 2 w c)‖ * ‖vec (res W) L + JJ (RF 1 W C + RF 2 W C)‖
  refine le_trans (le_of_eq (congrArg _ ?_)) (g.trans ?_)
  --> ⊢ … = inner ℝ (vec (FN W) L - JJ (RF 0 W C)) (vec (res w) l + JJ (RF 1 w c + RF 2 w c)) + inner ℝ (vec (FN w) l - JJ (RF 0 w c)) (vec (res W) L + JJ (RF 1 W C + RF 2 W C))
  · have h := weak A L (s W A) (e ▸ RF_eq w c); have j := weak a l (s w a) (e ▸ RF_eq W C)
    --> h : inner ℝ (vec (FN W) L) (JJ (RF 2 w c)) = inner ℝ (vec (res W) L) (JJ (RF 0 w c)) - (cc (RF 1 W C)) (RF 0 w c)
    --> j : inner ℝ (vec (FN w) l) (JJ (RF 2 W C)) = inner ℝ (vec (res w) l) (JJ (RF 0 W C)) - (cc (RF 1 w c)) (RF 0 W C)
    have k := RF_eq w c (RF 0 W C); rw [hhc, nnc, ← e, RF_eq] at k
    --> k : (cc (RF 0 w c)) (RF 2 W C) = (cc (RF 0 W C)) (RF 2 w c)
    rw [real_inner_comm (JJ (RF 0 _ _)), ccc] at h j
    --> h : inner ℝ (vec (FN W) L) (JJ (RF 2 w c)) = inner ℝ (JJ (RF 0 w c)) (vec (res W) L) - (cc (RF 0 w c)) (RF 1 W C)
    --> j : inner ℝ (vec (FN w) l) (JJ (RF 2 W C)) = inner ℝ (JJ (RF 0 W C)) (vec (res w) l) - (cc (RF 0 W C)) (RF 1 w c)
    simp only [XX, vec_F _ _ L l, vec_F _ _ l L, vec_add (res _), vec_src, xx, ← ov_eq, inner_sub_left, map_add, inner_add_right, JJi]; linarith
  --> ⊢ 4 * ‖vec (res W) L - JJ (RF 1 W C + RF 2 W C)‖ * ‖vec (res w) l + JJ (RF 1 w c + RF 2 w c)‖ + 4 * ‖vec (res w) l - JJ (RF 1 w c + RF 2 w c)‖ * ‖vec (res W) L + JJ (RF 1 W C + RF 2 W C)‖ ≤ …
  · have h := vec_le (res W) L; have j := vec_le (res w) l; rw [NN_eq (s _ ‹_›)] at h j
    --> h : ‖vec (res W) L‖ ^ 2 ≤ 19 * NN W 1;  j : ‖vec (res w) l‖ ^ 2 ≤ 19 * NN w 1
    rw [rs_eq, rs_eq]
    --> ⊢ … ≤ 4 * (19 * NN W 1 + ‖JJ (RF 1 W C + RF 2 W C)‖ ^ 2 + 19 * NN w 1 + ‖JJ (RF 1 w c + RF 2 w c)‖ ^ 2)
    have P (a b c d : H1) : 4*‖a-b‖*‖c+d‖+4*‖c-d‖*‖a+b‖ ≤ 4*(‖a‖^2+‖b‖^2+‖c‖^2+‖d‖^2) := by
      nlinarith [parallelogram_law_with_norm ℝ a b, parallelogram_law_with_norm ℝ c d, sq_nonneg (‖a-b‖-‖c+d‖), sq_nonneg (‖c-d‖-‖a+b‖)]
    exact (P ..).trans (by linarith)
def Vf (f g : Space → ℝ) := ∫ x : E2, (uu x)⁻¹*(f x.1*g x.2)
lemma Vfc (f g) : Vf f g = Vf g f := (integral_prod_swap _).symm.trans (integral_congr_ae (.of_forall fun x => by simp [uu,norm_sub_rev,mul_comm]))
lemma hVf {f g : Space → ℝ} (a : Dc 0 f) (b : Dc 0 g) : HI (fun x : E2 => (uu x)⁻¹*(f x.1*g x.2)) (Vf f g) := .of (lu.inv.lm (T.tn a b)).int
lemma Vf_eq (w c) (a : ℕ → ℝ) (b : ℝ) (h : 1/4 ≤ b) {f : Space → ℝ} (e : ∀ x, f x = ∑ k ∈ range 3, a k*(‖x‖^k*exp (-(b*‖x‖)))) :
    Vf f ((O w).1*(O c).1) = 4*π*∑ k ∈ range 3, a k*(hc (nu w) (nu c) 0*(4*π*((k+1).factorial/b^(k+2)))-∑ l ∈ range 4, hc (nu w) (nu c) l*(4*π*((k+l+1).factorial/(b+(nu w+nu c))^(k+l+2)))) := by
  have t : Dc 0 f := (T.sum _ fun k => ((lr.t.pow k).lm (tex h)).cm (a k)).cg fun x _ => e x
  refine (integral_prod _ (hVf t ((dd (O w)).mm (dd (O c)))).1).trans (((HI.sum _ fun k => (((hpe k h).cm _).sub (.sum _ fun l => (hpe (k+l) (by linarith [nu0 w, nu0 c])).cm _)).cm _).cm _).eq (aeU.mono fun x u => ?_))
  --> x : Space;  u : U x
  --> ⊢ ∫ (y : Space), (uu (x, y))⁻¹ * (f (x, y).1 * (↑(O w) (x, y).2 * ↑(O c) (x, y).2)) = 4 * π * ∑ i ∈ range 3, a i * (hc (nu w) (nu c) 0 * (‖x‖⁻¹ * (‖x‖ ^ i * rexp (-(b * ‖x‖)))) - ∑ i_1 ∈ range 4, hc (nu w) (nu c) i_1 * (‖x‖⁻¹ * (‖x‖ ^ (i + i_1) * rexp (-((b + (nu w + nu c)) * ‖x‖)))))
  simp only [uu, mul_left_comm _ (f x), integral_const_mul, hart w c u]
  --> ⊢ f x * (4 * π / ‖x‖ * (hc (nu w) (nu c) 0 - rexp (-((nu w + nu c) * ‖x‖)) * ∑ l ∈ range 4, hc (nu w) (nu c) l * ‖x‖ ^ l)) = …
  simp only [e, sum_range_succ, Finset.sum_range_zero, add_mul b, neg_add (b*_), exp_add]; ring
lemma VfO : Vf ((O 0).1*(O 0).1) ((O 0).1*(O 0).1) = 5/8*π^2 ∧ Vf ((O 1).1*(O 1).1) ((O 0).1*(O 0).1) = 17/81*8*π^2 ∧ Vf ((O 1).1*(O 0).1) ((O 1).1*(O 0).1) = 16/729*8*π^2 := by
  have this w c W C := Vf_eq W C (fun k => dn (nu w) (nu c) (k+1)) (nu w+nu c) (by linarith [nu0 w, nu0 c]) (f := (O w).1*(O c).1) fun x => by
    --> w c W C : ℕ;  x : Space
    --> ⊢ (↑(O w) * ↑(O c)) x = ∑ k ∈ range 3, dn (nu w) (nu c) (k + 1) * (‖x‖ ^ k * rexp (-((nu w + nu c) * ‖x‖)))
    simp [O_eq,ob,sum_range_succ,dn,add_mul (nu w),exp_add]; /-> ⊢ (1 + (nu w - 1) * ‖x‖) * rexp (-(nu w * ‖x‖)) * ((1 + (nu c - 1) * ‖x‖) * rexp (-(nu c * ‖x‖))) = rexp (-(nu c * ‖x‖)) * rexp (-(nu w * ‖x‖)) + (nu w + nu c - 2) * (‖x‖ * (rexp (-(nu c * ‖x‖)) * rexp (-(nu w * ‖x‖)))) + (nu w - 1) * (nu c - 1) * (‖x‖ ^ 2 * (rexp (-(nu c * ‖x‖)) * rexp (-(nu w * ‖x‖)))) -/ ring
  --> this : ∀ (w c W C : ℕ), Vf (↑(O w) * ↑(O c)) (↑(O W) * ↑(O C)) = 4 * π * ∑ k ∈ range 3, dn (nu w) (nu c) (k + 1) * (hc (nu W) (nu C) 0 * (4 * π * (↑(k + 1).factorial / (nu w + nu c) ^ (k + 2))) - ∑ l ∈ range 4, hc (nu W) (nu C) l * (4 * π * (↑(k + l + 1).factorial / (nu w + nu c + (nu W + nu C)) ^ (k + l + 2))))
  refine ⟨?_,?_,?_⟩ <;> rw [this] <;> norm_num [sum_range_succ,nu,hc,dn,Nat.factorial,Nat.choose] <;> ring
lemma iso {X : Type} [MeasureSpace X] (F : Space → X → ℝ) (i : ∀ v, Integrable (F v)) (s : ∀ (c : ℝ) v x, F (c • v) x = c^2*F v x)
    (r : ∀ (R : Space ≃ₗᵢ[ℝ] Space) v, ∫ x, F (R v) x = ∫ x, F v x) (v) : ∫ x, F v x = ‖v‖^2/3*∫ x, ∑ k, F (ee k) x := by
  have e k : ∫ x, F v x = ‖v‖^2*∫ x, F (ee k) x := by
    obtain ⟨R,h⟩ : ∃ R : Space ≃ₗᵢ[ℝ] Space, R v = ‖v‖ • ee k := ⟨_, Submodule.reflection_sub (by simp [norm_smul])⟩
    rw [← r R, h]; /-> ⊢ ∫ (x : X), F (‖v‖ • ee k) x = ‖v‖ ^ 2 * ∫ (x : X), F (ee k) x -/ simp only [s, integral_const_mul]
  rw [integral_finset_sum _ fun k _ => i _, Fin.sum_univ_three]; /-> ⊢ ∫ (x : X), F v x = ‖v‖ ^ 2 / 3 * (((∫ (a : X), F (ee 0) a) + ∫ (a : X), F (ee 1) a) + ∫ (a : X), F (ee 2) a) -/ linarith [e 0, e 1, e 2]
abbrev pp := moP k2
lemma pp_eq (v x) : (pp v).1 x = inner ℝ v x*exp (-(1/2*‖x‖)) := by simp [moP,mo,k2]
lemma pp_sum (x y) : ∑ k, (pp (ee k)).1 x*(pp (ee k)).1 y = inner ℝ x y*exp (-(1/2*(‖x‖+‖y‖))) := by
  simp only [pp_eq, ee_inn, mul_add, neg_add, exp_add]; rw [inn3, Fin.sum_univ_three]; /-> ⊢ x.ofLp 0 * rexp (-(1 / 2 * ‖x‖)) * (y.ofLp 0 * rexp (-(1 / 2 * ‖y‖))) + x.ofLp 1 * rexp (-(1 / 2 * ‖x‖)) * (y.ofLp 1 * rexp (-(1 / 2 * ‖y‖))) + x.ofLp 2 * rexp (-(1 / 2 * ‖x‖)) * (y.ofLp 2 * rexp (-(1 / 2 * ‖y‖))) = (x.ofLp 0 * y.ofLp 0 + x.ofLp 1 * y.ofLp 1 + x.ofLp 2 * y.ofLp 2) * (rexp (-(1 / 2 * ‖x‖)) * rexp (-(1 / 2 * ‖y‖))) -/ ring
lemma npp (v) : nn (pp v) (pp v) = 32*π*‖v‖^2 := by
  rw [nn_eq, ip, iso (fun v x => (pp v).1 x*(pp v).1 x) (fun v => (dd _).ii (dd _)) (fun c v x => by simp; /-> c : ℝ;  x : Space  ⊢ c * ↑(pp v) x * (c * ↑(pp v) x) = c ^ 2 * (↑(pp v) x * ↑(pp v) x) -/ ring)
    (fun R v => by rw [← R.measurePreserving.integral_comp R.toHomeomorph.measurableEmbedding]; simp [pp_eq]), (hpe 3 (c := 1) (by norm_num)).eq (aeU.mono fun x u => ?_)]
  --> ⊢ ‖v‖ ^ 2 / 3 * (4 * π * (↑(3 + 1).factorial / 1 ^ (3 + 2))) = 32 * π * ‖v‖ ^ 2
  · norm_num [Nat.factorial]; /-> ⊢ ‖v‖ ^ 2 / 3 * (4 * π * 24) = 32 * π * ‖v‖ ^ 2 -/ ring
  --> x : Space;  u : U x  ⊢ ∑ k, ↑(pp (ee k)) x * ↑(pp (ee k)) x = ‖x‖⁻¹ * (‖x‖ ^ 3 * rexp (-(1 * ‖x‖)))
  have := u.p; rw [pp_sum, real_inner_self_eq_norm_sq]; field_simp; /-> this : 0 < ‖x‖  ⊢ rexp (-(‖x‖ * (1 + 1) / 2)) = rexp (-‖x‖) -/ ring_nf
lemma npO (v w) : nn (pp v) (O w) = 0 := odd_int fun x => by simp [pp_eq,O_eq,ob]
lemma rot2 (R : Space ≃ₗᵢ[ℝ] Space) (f : E2 → ℝ) : ∫ x, f x = ∫ x : E2, f (R x.1,R x.2) :=
  ((R.measurePreserving.prod R.measurePreserving).integral_comp (R.toHomeomorph.prodCongr R.toHomeomorph).measurableEmbedding f).symm
lemma Jp (v) : Vf ((pp v).1*(pp v).1) ((O 0).1*(O 0).1) = 59/243*32*π^2*‖v‖^2 := by
  refine (iso (fun v (x : E2) => (uu x)⁻¹*(((pp v).1 x.1*(pp v).1 x.1)*((O 0).1 x.2*(O 0).1 x.2))) (fun v => (hVf ((dd _).mm (dd _)) ((dd _).mm (dd _))).1) (fun c v x => by simp; /-> c : ℝ;  x : E2  ⊢ (uu x)⁻¹ * (c * ↑(pp v) x.1 * (c * ↑(pp v) x.1) * (↑(O 0) x.2 * ↑(O 0) x.2)) = c ^ 2 * ((uu x)⁻¹ * (↑(pp v) x.1 * ↑(pp v) x.1 * (↑(O 0) x.2 * ↑(O 0) x.2))) -/ ring)
    (fun R v => by rw [rot2 R]; simp [pp_eq,O_eq,ob,uu,← map_sub]) v).trans ?_
  --> ⊢ ‖v‖ ^ 2 / 3 * ∫ (x : E2), ∑ k, (uu x)⁻¹ * (↑(pp (ee k)) x.1 * ↑(pp (ee k)) x.1 * (↑(O 0) x.2 * ↑(O 0) x.2)) = 59 / 243 * 32 * π ^ 2 * ‖v‖ ^ 2
  have := Vf_eq 0 0 (fun k => if k = 2 then 1 else 0) 1 (by norm_num) (f := fun x => ∑ k, (pp (ee k)).1 x*(pp (ee k)).1 x) fun x => by rw [pp_sum, real_inner_self_eq_norm_sq]; simp; left; /-> x : Space  ⊢ 2⁻¹ * (‖x‖ + ‖x‖) = ‖x‖ -/ ring
  --> this : Vf (fun x => ∑ k, ↑(pp (ee k)) x * ↑(pp (ee k)) x) (↑(O 0) * ↑(O 0)) = 4 * π * ∑ k ∈ range 3, (if k = 2 then 1 else 0) * (hc (nu 0) (nu 0) 0 * (4 * π * (↑(k + 1).factorial / 1 ^ (k + 2))) - ∑ l ∈ range 4, hc (nu 0) (nu 0) l * (4 * π * (↑(k + l + 1).factorial / (1 + (nu 0 + nu 0)) ^ (k + l + 2))))
  simp only [← mul_sum, ← sum_mul, Vf, Pi.mul_apply] at this ⊢; rw [this]; norm_num [sum_range_succ,nu,hc,dn,Nat.factorial,Nat.choose]; /-> this : ∫ (x : E2), (uu x)⁻¹ * ((∑ k, ↑(pp (ee k)) x.1 * ↑(pp (ee k)) x.1) * (↑(O 0) x.2 * ↑(O 0) x.2)) = …  ⊢ ‖v‖ ^ 2 / 3 * (4 * π * (1 / 4 * (4 * π * 6) - (1 / 4 * (4 * π * (2 / 27)) + 1 / 4 * (4 * π * (8 / 81))))) = 1888 / 243 * π ^ 2 * ‖v‖ ^ 2 -/ ring
lemma Kp (v) : Vf ((pp v).1*(O 0).1) ((pp v).1*(O 0).1) = 112/6561*32*π^2*‖v‖^2 := by
  refine (iso (fun v (x : E2) => (uu x)⁻¹*(((pp v).1 x.1*(O 0).1 x.1)*((pp v).1 x.2*(O 0).1 x.2))) (fun v => (hVf ((dd _).mm (dd _)) ((dd _).mm (dd _))).1) (fun c v x => by simp; /-> c : ℝ;  x : E2  ⊢ (uu x)⁻¹ * (c * ↑(pp v) x.1 * ↑(O 0) x.1 * (c * ↑(pp v) x.2 * ↑(O 0) x.2)) = c ^ 2 * ((uu x)⁻¹ * (↑(pp v) x.1 * ↑(O 0) x.1 * (↑(pp v) x.2 * ↑(O 0) x.2))) -/ ring)
    (fun R v => by rw [rot2 R]; simp [pp_eq,O_eq,ob,uu,← map_sub]) v).trans ?_
  --> ⊢ ‖v‖ ^ 2 / 3 * ∫ (x : E2), ∑ k, (uu x)⁻¹ * (↑(pp (ee k)) x.1 * ↑(O 0) x.1 * (↑(pp (ee k)) x.2 * ↑(O 0) x.2)) = 112 / 6561 * 32 * π ^ 2 * ‖v‖ ^ 2
  have h m n : HI (fun x => Wt x*mn (3/2) 0 0 2 m n x) (mom (3/2) 0 0 2 m n) := ⟨(tW.lm (tmn m n (by norm_num) (by simp))).int, mom_eq m n (by norm_num) (by simp) (by simp) (by simp)⟩
  rw [((((h 0 0).sub (h 0 4)).cm (1/16)).sub (((h 2 0).sub (h 2 2)).cm (1/8))).eq (aeU.mono fun x u => ?_)]
  --> ⊢ ‖v‖ ^ 2 / 3 * (1 / 16 * (mom (3 / 2) 0 0 2 0 0 - mom (3 / 2) 0 0 2 0 4) - 1 / 8 * (mom (3 / 2) 0 0 2 2 0 - mom (3 / 2) 0 0 2 2 2)) = 112 / 6561 * 32 * π ^ 2 * ‖v‖ ^ 2
  · norm_num [mom,tmo,rmo,Nat.factorial]; /-> ⊢ ‖v‖ ^ 2 / 3 * (1 / 16 * (4 * π ^ 2 * (10240 / 243) - 4 * π ^ 2 * (2048 / 729)) - 1 / 8 * (4 * π ^ 2 / 3 * (5120 / 81) - 4 * π ^ 2 / 3 * (10240 / 729))) = 3584 / 6561 * π ^ 2 * ‖v‖ ^ 2 -/ ring
  --> x : E2;  u : U x
  --> ⊢ … = 1 / 16 * (Wt x * mn (3 / 2) 0 0 2 0 0 x - Wt x * mn (3 / 2) 0 0 2 0 4 x) - 1 / 8 * (Wt x * mn (3 / 2) 0 0 2 2 0 x - Wt x * mn (3 / 2) 0 0 2 2 2 x)
  obtain ⟨a,b,c,d⟩ := u.ps
  --> a : 0 < ‖x.1‖;  b : 0 < ‖x.2‖;  c : 0 < uu x;  d : 0 < ss x
  simp only [mul_mul_mul_comm _ ((O 0).1 x.1), ← mul_sum, ← sum_mul, pp_sum, mn]
  rw [show inner ℝ x.1 x.2 = (‖x.1‖^2+‖x.2‖^2-uu x^2)/2 by rw [uu,norm_sub_sq_real]; /-> ⊢ inner ℝ x.1 x.2 = (‖x.1‖ ^ 2 + ‖x.2‖ ^ 2 - (‖x.1‖ ^ 2 - 2 * inner ℝ x.1 x.2 + ‖x.2‖ ^ 2)) / 2 -/ ring,
    show exp (-((3/2+0*ta x)*ss x)) = exp (-(1/2*(‖x.1‖+‖x.2‖)))*((O 0).1 x.1*(O 0).1 x.2) by simp [O_eq,ob,nu,← exp_add,ss]; /-> ⊢ -(3 / 2 * (‖x.1‖ + ‖x.2‖)) = -(2⁻¹ * (‖x.1‖ + ‖x.2‖)) + (-‖x.1‖ + -‖x.2‖) -/ ring]
  unfold Wt xi ta; field_simp; unfold ss; /-> ⊢ ‖x.1‖ * ‖x.2‖ * (‖x.1‖ ^ 2 + ‖x.2‖ ^ 2 - uu x ^ 2) * ↑(O 0) x.1 * ↑(O 0) x.2 * 16 * 8 = 2 * ↑(O 0) x.1 * ↑(O 0) x.2 * (((‖x.1‖ + ‖x.2‖) ^ 4 - (‖x.1‖ - ‖x.2‖) ^ 4) * 8 - uu x ^ 2 * 16 * ((‖x.1‖ + ‖x.2‖) ^ 2 - (‖x.1‖ - ‖x.2‖) ^ 2)) -/ ring
def ev : Fin 5 → M1 := ![(√π)⁻¹ • O 0, (√(8*π))⁻¹ • O 1, (√(32*π))⁻¹ • pp (ee 0), (√(32*π))⁻¹ • pp (ee 1), (√(32*π))⁻¹ • pp (ee 2)]
lemma npp2 (v w) : nn (pp v) (pp w) = 32*π*inner ℝ v w := by
  have := npp (v+w); simp only [map_add, LinearMap.add_apply, npp, norm_add_sq_real, nnc (pp w) (pp v)] at this; /-> this : 32 * π * ‖v‖ ^ 2 + (nn (pp v)) (pp w) + ((nn (pp v)) (pp w) + 32 * π * ‖w‖ ^ 2) = 32 * π * (‖v‖ ^ 2 + 2 * inner ℝ v w + ‖w‖ ^ 2) -/ linarith
lemma ev_o (i j) : nn (ev i) (ev j) = if i = j then 1 else 0 := by
  have s (x : ℝ) (h : 0 < x) : (√x)⁻¹*((√x)⁻¹*x) = 1 := by rw [← mul_assoc, ← mul_inv, mul_self_sqrt h.le]; /-> ⊢ x⁻¹ * x = 1 -/ simp [h.ne']
  have a i j : inner ℝ (ee i) (ee j) = if j = i then 1 else 0 := by rw [inn_ee]; /-> ⊢ (ee i).ofLp j = if j = i then 1 else 0 -/ simp [ee]
  fin_cases i <;> fin_cases j <;> simp [ev,n00,n01,n11,nnc (O 1) (O 0),npO,nnc (O _) (pp _),npp2,↓a,-sqrt_mul,-sqrt_mul'] <;> exact s _ (by positivity)
lemma gap1 (f : M1) : -1/18*nn f f-3/8*nn f (ev 0)^2-5/72*∑ i, nn f (ev i)^2 ≤ hh f f := by
  have := gap0 ev (fun i => if i = 0 then -1/2 else -1/8) (fun i => by split_ifs <;> norm_num) (fun i f => by
    --> i : Fin 5  ⊢ (hh f) (ev i) = (if i = 0 then -1 / 2 else -1 / 8) * (nn f) (ev i)
    fin_cases i <;> simp [ev,O0,O1,hh1,hh2 (s2E _),hh2 (pE _ _)] <;> ring) ev_o f
  --> this : -1 / 18 * (nn f) f + ∑ i, ((if i = 0 then -1 / 2 else -1 / 8) + 1 / 18) * (nn f) (ev i) ^ 2 ≤ (hh f) f
  simp [Fin.sum_univ_five] at this ⊢; /-> this : -1 / 18 * (nn f) f + ((-1 / 2 + 18⁻¹) * (nn f) (ev 0) ^ 2 + (-1 / 8 + 18⁻¹) * (nn f) (ev 1) ^ 2 + (-1 / 8 + 18⁻¹) * (nn f) (ev 2) ^ 2 + (-1 / 8 + 18⁻¹) * (nn f) (ev 3) ^ 2 + (-1 / 8 + 18⁻¹) * (nn f) (ev 4) ^ 2) ≤ (hh f) f  ⊢ -1 / 18 * (nn f) f ≤ (hh f) f + 5 / 72 * ((nn f) (ev 0) ^ 2 + (nn f) (ev 1) ^ 2 + (nn f) (ev 2) ^ 2 + (nn f) (ev 3) ^ 2 + (nn f) (ev 4) ^ 2) + 3 / 8 * (nn f) (ev 0) ^ 2 -/ linarith
end Li
end
-- uses F
noncomputable section
open MeasureTheory Filter Topology Real Function
open Finset (sum_congr mul_sum sum_mul)
namespace Li
abbrev E3 := Fin 3 → Space
abbrev pj (i : Fin 3) : E3 →L[ℝ] Space := .proj i
instance : Geo E3 := ⟨Fin 3 ⊕ {p : Fin 3 × Fin 3 // p.1 ≠ p.2}, Sum.elim pj fun p => pj p.1.1-pj p.1.2, by
  --> ⊢ ∀ (a : Fin 3 ⊕ { p // p.1 ≠ p.2 }), Surjective ⇑(Sum.elim pj (fun p => pj (↑p).1 - pj (↑p).2) a)
  rintro (i|p) x; exact ⟨fun _ => x,rfl⟩; /-> p : { p // p.1 ≠ p.2 };  x : Space  ⊢ ∃ a, (Sum.elim pj (fun p => pj (↑p).1 - pj (↑p).2) (Sum.inr p)) a = x -/ exact ⟨Pi.single p.1.1 x, by simp [p.2.symm]⟩⟩
abbrev M3 := DD E3
lemma li (i) : Len fun x : E3 => ‖x i‖ := len (E := E3) (Sum.inl i)
lemma lij (i j) (h : i ≠ j) : Len fun x : E3 => ‖x i-x j‖ := len (E := E3) (Sum.inr ⟨(i,j),h⟩)
lemma mi (i) : Mor (pj i) := fun _ => ⟨.inl i, fun _ => rfl⟩
lemma mij {i j} (h : i ≠ j) : Mor ((pj i).prod (pj j)) := fun (a : Fin 3) => by
  --> ⊢ ∃ b, ∀ (x : E3), ‖(Geo.l a) (((pj i).prod (pj j)) x)‖ = ‖(Geo.l b) x‖
  fin_cases a; exact ⟨.inl i, fun _ => rfl⟩; exact ⟨.inl j, fun _ => rfl⟩; /-> ⊢ ∃ b, ∀ (x : E3), ‖(Geo.l ((fun i => i) ⟨2, ⋯⟩)) (((pj i).prod (pj j)) x)‖ = ‖(Geo.l b) x‖ -/ exact ⟨.inr ⟨(i,j),h⟩, fun _ => rfl⟩
abbrev Ds (i j k : Fin 3) := i ≠ j ∧ i ≠ k ∧ j ≠ k
lemma Ds.all : ∀ {i j k}, Ds i j k → ∀ m, m = i ∨ m = j ∨ m = k := by decide
lemma Ds.sum {i j k} (h : Ds i j k) (f : Fin 3 → ℝ) : ∑ m, f m = f i+f j+f k := by
  rw [show Finset.univ = {i,j,k} by ext m; simpa using h.all m]; /-> ⊢ ∑ m ∈ {i, j, k}, f m = f i + f j + f k -/ simp [h.1,h.2.1,h.2.2,add_assoc]
lemma Ds.mp {i j k} (h : Ds i j k) : ∃ e : E3 ≃ᵐ E2 × Space, MeasurePreserving e ∧ ∀ x, e x = ((x i,x j),x k) := by
  obtain ⟨s,rfl,rfl,rfl⟩ : ∃ s : Equiv.Perm (Fin 3), s 1 = i ∧ s 2 = j ∧ s 0 = k := by revert i j k; /-> ⊢ ∀ {i j k : Fin 3}, Ds i j k → ∃ s, s 1 = i ∧ s 2 = j ∧ s 0 = k -/ decide
  --> ⊢ ∃ e, MeasurePreserving (⇑e) volume volume ∧ ∀ (x : E3), e x = ((x (s 1), x (s 2)), x (s 0))
  exact ⟨(((MeasurableEquiv.piCongrLeft (fun _ => Space) s).symm.trans (.piFinSuccAbove _ 0)).trans (.prodCongr (.refl _) .finTwoArrow)).trans .prodComm,
    Measure.measurePreserving_swap.comp (((MeasurePreserving.id _).prod (volume_preserving_finTwoArrow _)).comp ((volume_preserving_piFinSuccAbove _ 0).comp (volume_measurePreserving_piCongrLeft (fun _ => Space) s).symm)), fun _ => rfl⟩
lemma Ds.prod {i j k} (h : Ds i j k) {F : E2 → ℝ} {c : Space → ℝ} {a b} (f : HI F a) (g : HI c b) : HI (fun x : E3 => F (x i,x j)*c (x k)) (a*b) := by
  obtain ⟨e,m,E⟩ := h.mp
  --> e : E3 ≃ᵐ E2 × Space;  m : MeasurePreserving (⇑e) volume volume
  --> E : ∀ (x : E3), e x = ((x i, x j), x k)
  constructor
  --> ⊢ Integrable (fun x => F (x i, x j) * c (x k)) volume
  · simpa [comp_def,E] using m.integrable_comp_of_integrable (f.1.mul_prod g.1)
  --> ⊢ ∫ (x : E3), (fun x => F (x i, x j) * c (x k)) x ∂volume = a * b
  · rw [← f.2, ← g.2, ← integral_prod_mul, ← Measure.volume_eq_prod, ← m.integral_comp']; /-> ⊢ ∫ (x : E3), (fun x => F (x i, x j) * c (x k)) x ∂volume = ∫ (x : E3), F (e x).1 * c (e x).2 ∂volume -/ simp [E]
lemma Ds.fub {i j k} (h : Ds i j k) (F : Space → Space → Space → ℝ) (I : Integrable fun x : E3 => F (x i) (x j) (x k)) : ∫ x : E3, F (x i) (x j) (x k) = ∫ x, ∫ y, ∫ z, F x y z := by
  obtain ⟨e,m,E⟩ := h.mp
  --> e : E3 ≃ᵐ E2 × Space;  m : MeasurePreserving (⇑e) volume volume
  --> E : ∀ (x : E3), e x = ((x i, x j), x k)
  have J := (m.integrable_comp_emb e.measurableEmbedding (g := fun p => F p.1.1 p.1.2 p.2)).1 (by simpa [comp_def,E])
  --> J : Integrable (fun p => F p.1.1 p.1.2 p.2) volume
  refine .trans ?_ ((integral_prod _ J).trans (integral_prod _ J.integral_prod_left))
  --> ⊢ ∫ (x : E3), F (x i) (x j) (x k) = ∫ (z : E2 × Space), F z.1.1 z.1.2 z.2 ∂volume.prod volume
  rw [← Measure.volume_eq_prod, ← m.integral_comp']; /-> ⊢ ∫ (x : E3), F (x i) (x j) (x k) = ∫ (x : E3), F (e x).1.1 (e x).1.2 (e x).2 ∂volume -/ simp [E]
lemma Ds.t {i j k} (h : Ds i j k) {n} {F : E2 → ℝ} (f : Dc n F) (c : M1) : Dc n fun x : E3 => F (x i,x j)*c.1 (x k) :=
  ((T.pull f _ (mij h.1)).mul ((dd c).pull _ (mi k))).rt fun x => by
    --> ⊢ ‖x‖ / 4 ≤ ((fun x => ‖((pj i).prod (pj j)) x‖ / 4) + fun x => ‖(pj k) x‖ / 4) x
    simp [← add_div]; gcongr; refine (pi_norm_le_iff_of_nonneg (by positivity)).2 fun m => ?_
    --> m : Fin 3  ⊢ ‖x m‖ ≤ max ‖x i‖ ‖x j‖ + ‖x k‖
    have := norm_nonneg (x i); have := norm_nonneg (x k); /-> this✝ : 0 ≤ ‖x i‖;  this : 0 ≤ ‖x k‖ -/ rcases h.all m with rfl|rfl|rfl <;> grind
lemma d012 : Ds 0 1 2 := by decide
def t3 (a b c : M1) : M3 := ⟨fun x => a.1 (x 0)*b.1 (x 1)*c.1 (x 2), d012.t ((dd a).tn (dd b)) c⟩
def ins (k : Fin 3) (p : Fin 2 → Space) (y : Space) : E3 := Fin.insertNth k y p
@[simp] lemma ins_s (k p y) : ins k p y k = y := by simp [ins]
@[simp] lemma ins_u (k p y z) : update (ins k p y) k z = ins k p z := by simp [ins]
lemma HI.sl {f : E3 → ℝ} {a} (h : HI f a) (k) : HI (fun p => ∫ y, f (ins k p y)) a := by
  have m := (volume_preserving_piFinSuccAbove (fun _ => Space) k).symm
  --> m : MeasurePreserving (⇑(MeasurableEquiv.piFinSuccAbove (fun x => Space) k).symm) volume volume
  have i := m.integrable_comp_of_integrable h.1
  --> i : Integrable (f ∘ ⇑(MeasurableEquiv.piFinSuccAbove (fun x => Space) k).symm) volume
  exact ⟨i.integral_prod_right, (integral_prod_symm _ i).symm.trans ((m.integral_comp' f).trans h.2)⟩
def ro (x : Space) := exp (-(1/8*‖x‖))
lemma ro0 (x) : 0 < ro x := exp_pos _
lemma ro1 (x) : ro x ≤ 1 := by simp [ro]
lemma roi : Integrable ro := int_exp _ (by norm_num)
@[fun_prop] lemma mM (e : M1) : Measurable e.1 := measurable_of_continuousOn_compl_singleton 0 fun x h => ((dd e).sm x fun _ => h).continuousAt.continuousWithinAt
lemma bM (e : M1) : ∃ C, 0 ≤ C ∧ ∀ x, |e.1 x| ≤ C*ro x := by
  obtain ⟨p,C,h⟩ := (dd e).bd; obtain ⟨B,B0,b⟩ := poly_exp p (c := 1/8) (by norm_num)
  --> p : ℕ;  C : NNReal
  --> h : ∀ (x : Space), U x → |↑e x| ≤ ↑C * ww x ^ 0 * (1 + ‖x‖) ^ p * rexp (-(fun x => ‖x‖ / 4) x);  B : ℝ
  --> B0 : 0 ≤ B;  b : ∀ (r : ℝ), 0 ≤ r → (1 + r) ^ p ≤ B * rexp (1 / 8 * r)
  refine ⟨C*B+|e.1 0|, by positivity, fun x => ?_⟩
  --> x : Space  ⊢ |↑e x| ≤ (↑C * B + |↑e 0|) * ro x
  by_cases z : x = 0
  --> z : x = 0
  · simp [z,ro]; /-> ⊢ 0 ≤ ↑C * B -/ positivity
  --> z : ¬x = 0
  · have := ro0 x
    --> this : 0 < ro x
    grw [h x fun _ => z, pow_zero, b _ (norm_nonneg x), ← abs_nonneg (e.1 0)]; simp only [mul_assoc, ← exp_add, ro]; apply le_of_eq; /-> ⊢ ↑C * (1 * (B * rexp (1 / 8 * ‖x‖ + -(‖x‖ / 4)))) = (↑C * B + 0) * rexp (-(1 / 8 * ‖x‖)) -/ ring_nf
def ro3 (x : E3) := ∏ i, ro (x i)
lemma ro30 (x) : 0 < ro3 x := Finset.prod_pos fun _ _ => ro0 _
def CB : Submodule ℝ (E3 → ℝ) where
  carrier := {f | Measurable f ∧ ∃ C, 0 ≤ C ∧ ∀ x, |f x| ≤ C*ro3 x}
  zero_mem' := ⟨measurable_const,0,by simp⟩
  add_mem' := fun ⟨m,A,_,a⟩ ⟨n,B,_,b⟩ => ⟨m.add n,A+B,by positivity,fun x => (abs_add_le _ _).trans (by linarith [a x,b x])⟩
  smul_mem' := fun c _ ⟨m,A,_,a⟩ => ⟨m.const_smul c,|c| * A,by positivity,fun x => by simp [mul_assoc]; gcongr; /-> ⊢ |x✝¹ x| ≤ A * ro3 x -/ exact a x⟩
@[fun_prop] lemma mC (f : CB) : Measurable f.1 := f.2.1
lemma iC (f : CB) {X : Type} [MeasureSpace X] (φ : X → E3) {g : X → ℝ} (i : Integrable g) (m : Measurable φ := by fun_prop) : Integrable fun x => f.1 (φ x)*g x := by
  obtain ⟨n,C,c,h⟩ := f.2
  --> n : Measurable ↑f;  C : ℝ;  c : 0 ≤ C;  h : ∀ (x : E3), |↑f x| ≤ C * ro3 x
  exact i.bdd_mul (c := C) (n.comp m).aestronglyMeasurable (.of_forall fun x => (h _).trans (mul_le_of_le_one_right c (Finset.prod_le_one (fun _ _ => (ro0 _).le) fun _ _ => ro1 _)))
lemma iCC (f g : CB) : Integrable fun x => f.1 x*g.1 x := by
  obtain ⟨n,C,c,h⟩ := g.2
  --> n : Measurable ↑g;  C : ℝ;  c : 0 ≤ C;  h : ∀ (x : E3), |↑g x| ≤ C * ro3 x
  exact iC f id (((Integrable.fintype_prod fun _ : Fin 3 => roi).const_mul C).mono' n.aestronglyMeasurable (.of_forall h))
def nc := mkB (M := CB) (fun f g => ip f.1 g.1) (fun _ _ => ipc _ _) (fun f g h => by simp [ip,add_mul,integral_add (iCC f h) (iCC g h)]) (by simp [ip,mul_assoc,integral_const_mul])
lemma nc_eq (f g) : nc f g = ∫ x, f.1 x*g.1 x := rfl
lemma ncc (f g) : nc f g = nc g f := ipc _ _
def Pj (k : Fin 3) (e : M1) : CB →ₗ[ℝ] CB where
  toFun f := ⟨fun x => e.1 (x k)*∫ y, f.1 (update x k y)*e.1 y, by
    --> ⊢ (fun x => ↑e (x k) * ∫ (y : Space), ↑f (update x k y) * ↑e y) ∈ CB
    obtain ⟨n,C,c,h⟩ := f.2; obtain ⟨B,B0,b⟩ := bM e
    --> n : Measurable ↑f;  C : ℝ;  c : 0 ≤ C;  h : ∀ (x : E3), |↑f x| ≤ C * ro3 x;  B : ℝ;  B0 : 0 ≤ B
    --> b : ∀ (x : Space), |↑e x| ≤ B * ro x
    refine ⟨.mul (by fun_prop) (StronglyMeasurable.integral_prod_right' (f := fun p : E3 × Space => f.1 (update p.1 k p.2)*e.1 p.2) (Measurable.stronglyMeasurable (by fun_prop))).measurable, B*C*∫ y, |e.1 y|, by positivity, fun x => ?_⟩
    --> x : E3
    --> ⊢ |(fun x => ↑e (x k) * ∫ (y : Space), ↑f (update x k y) * ↑e y) x| ≤ (B * C * ∫ (y : Space), |↑e y|) * ro3 x
    simp only [← integral_const_mul, ← integral_mul_const]
    --> ⊢ |∫ (a : Space), ↑e (x k) * (↑f (update x k a) * ↑e a)| ≤ ∫ (a : Space), B * C * |↑e a| * ro3 x
    refine norm_integral_le_of_norm_le (G := ℝ) (((dd e).int.abs.const_mul _).mul_const _) (.of_forall fun y => ?_)
    --> y : Space  ⊢ ‖↑e (x k) * (↑f (update x k y) * ↑e y)‖ ≤ B * C * |↑e y| * ro3 x
    have r : ro (x k)*ro3 (update x k y) = ro3 x*ro y := by simp [ro3, Fin.prod_univ_succAbove _ k, Fin.succAbove_ne]; /-> ⊢ ro (x k) * (ro y * (ro (x (k.succAbove 0)) * ro (x (k.succAbove 1)))) = ro (x k) * (ro (x (k.succAbove 0)) * ro (x (k.succAbove 1))) * ro y -/ ring
    have := ro0 (x k); have := ro30 x
    --> this✝ : 0 < ro (x k);  this : 0 < ro3 x
    simp only [norm_eq_abs, abs_mul]; grw [b (x k), h]
    --> ⊢ B * ro (x k) * (C * ro3 (update x k y) * |↑e y|) ≤ B * C * |↑e y| * ro3 x
    calc _ = B*C*|e.1 y| * (ro3 x*ro y) := by rw [← r]; /-> ⊢ B * ro (x k) * (C * ro3 (update x k y) * |↑e y|) = B * C * |↑e y| * (ro (x k) * ro3 (update x k y)) -/ ring
      _ ≤ _ := by grw [ro1]; /-> ⊢ B * C * |↑e y| * (ro3 x * 1) ≤ B * C * |↑e y| * ro3 x -/ simp⟩
  map_add' f g := by ext x; /-> x : E3  ⊢ ↑⟨fun x => ↑e (x k) * ∫ (y : Space), ↑(f + g) (update x k y) * ↑e y, ⋯⟩ x = ↑(⟨fun x => ↑e (x k) * ∫ (y : Space), ↑f (update x k y) * ↑e y, ⋯⟩ + ⟨fun x => ↑e (x k) * ∫ (y : Space), ↑g (update x k y) * ↑e y, ⋯⟩) x -/ simp [add_mul, integral_add (iC f (update x k) (dd e).int) (iC g (update x k) (dd e).int), mul_add]
  map_smul' c f := by ext x; simp [mul_assoc, integral_const_mul]; /-> x : E3  ⊢ ↑e (x k) * (c * ∫ (a : Space), ↑f (update x k a) * ↑e a) = c * (↑e (x k) * ∫ (y : Space), ↑f (update x k y) * ↑e y) -/ ring
lemma Pj_eq (k e f x) : (Pj k e f).1 x = e.1 (x k)*∫ y, f.1 (update x k y)*e.1 y := rfl
lemma Pj_in (k e) (f g : CB) : HI (fun p => (∫ y, f.1 (ins k p y)*e.1 y)*∫ y, g.1 (ins k p y)*e.1 y) (nc f (Pj k e g)) :=
  ((HI.of (iCC f (Pj k e g))).sl k).cg (fun p => by simp only [Pj_eq, ins_s, ins_u, ← mul_assoc, integral_mul_const]) rfl
lemma Pj_sa (k e f g) : nc (Pj k e f) g = nc f (Pj k e g) := by rw [ncc, ← (Pj_in ..).2, ← (Pj_in ..).2]; /-> ⊢ ∫ (x : Fin 2 → Space), (fun p => (∫ (y : Space), ↑g (ins k p y) * ↑e y) * ∫ (y : Space), ↑f (ins k p y) * ↑e y) x ∂volume = ∫ (x : Fin 2 → Space), (fun p => (∫ (y : Space), ↑f (ins k p y) * ↑e y) * ∫ (y : Space), ↑g (ins k p y) * ↑e y) x ∂volume -/ simp only [mul_comm]
lemma Pj_id (k i j f) : Pj k (ev i) (Pj k (ev j) f) = if i = j then Pj k (ev i) f else 0 := by
  ext x; simp only [Pj_eq, update_self, update_idem, mul_right_comm _ _ ((ev i).1 _), integral_mul_const]
  --> x : E3
  --> ⊢ ↑(ev i) (x k) * ((∫ (a : Space), ↑(ev j) a * ↑(ev i) a) * ∫ (y : Space), ↑f (update x k y) * ↑(ev j) y) = ↑(if i = j then (Pj k (ev i)) f else 0) x
  rw [← ip, ← nn_eq, ev_o]; /-> ⊢ ↑(ev i) (x k) * ((if j = i then 1 else 0) * …) = … -/ by_cases h : i = j <;> simp [h,Pj_eq,Ne.symm]
lemma Pj_co {k l} (h : k ≠ l) (a b f) : Pj k a (Pj l b f) = Pj l b (Pj k a f) := by
  ext x; simp only [Pj_eq, update_of_ne h, update_of_ne h.symm, ← integral_const_mul, ← integral_mul_const]
  --> x : E3
  --> ⊢ ∫ (a_1 : Space) (a_2 : Space), ↑a (x k) * (↑b (x l) * (↑f (update (update x k a_1) l a_2) * ↑b a_2) * ↑a a_1) = ∫ (a_1 : Space) (a_2 : Space), ↑b (x l) * (↑a (x k) * (↑f (update (update x l a_1) k a_2) * ↑a a_2) * ↑b a_1)
  rw [integral_integral_swap]
  --> ⊢ ∫ (y : Space) (x_1 : Space), ↑a (x k) * (↑b (x l) * (↑f (update (update x k x_1) l y) * ↑b y) * ↑a x_1) = …
  · simp only [update_comm h]; congr! 4; /-> x✝¹ x✝ : Space  ⊢ ↑a (x k) * (↑b (x l) * (↑f (update (update x l x✝¹) k x✝) * ↑b x✝¹) * ↑a x✝) = ↑b (x l) * (↑a (x k) * (↑f (update (update x l x✝¹) k x✝) * ↑a x✝) * ↑b x✝¹) -/ ring
  --> ⊢ Integrable (uncurry fun a_1 a_2 => …) (volume.prod volume)
  · exact ((iC f (fun p : E2 => update (update x k p.1) l p.2) ((dd a).tn (dd b)).int).const_mul (a.1 (x k)*b.1 (x l))).congr (.of_forall fun p => by simp [uncurry]; /-> p : E2  ⊢ ↑a (x k) * ↑b (x l) * (↑f (update (update x k p.1) l p.2) * (↑a p.1 * ↑b p.2)) = ↑a (x k) * (↑b (x l) * (↑f (update (update x k p.1) l p.2) * ↑b p.2) * ↑a p.1) -/ ring)
lemma Pj_3 (a b c f) : nc f (Pj 0 a (Pj 1 b (Pj 2 c f))) = ip f.1 (t3 a b c).1^2 := by
  have u (x : E3) p q r : update (update (update x 0 p) 1 q) 2 r = ![p,q,r] := by ext1 i; /-> i : Fin 3  ⊢ update (update (update x 0 p) 1 q) 2 r i = ![p, q, r] i -/ fin_cases i <;> simp
  have v (x : E3) : ![x 0,x 1,x 2] = x := by ext1 i; /-> i : Fin (Nat.succ 0).succ.succ  ⊢ ![x 0, x 1, x 2] i = x i -/ fin_cases i <;> rfl
  have := d012.fub (fun p q r => f.1 ![p,q,r]*(a.1 p*b.1 q*c.1 r)) (by simp only [v]; /-> ⊢ Integrable (fun x => ↑f x * (↑a (x 0) * ↑b (x 1) * ↑c (x 2))) volume -/ exact iC f id (dd (t3 a b c)).int)
  --> this : ∫ (x : E3), ↑f ![x 0, x 1, x 2] * (↑a (x 0) * ↑b (x 1) * ↑c (x 2)) = ∫ (x : Space) (y : Space) (z : Space), ↑f ![x, y, z] * (↑a x * ↑b y * ↑c z)
  simp only [v] at this
  --> this : ∫ (x : E3), ↑f x * (↑a (x 0) * ↑b (x 1) * ↑c (x 2)) = …
  rw [sq]; nth_rw 1 [ip]; rw [← integral_mul_const, nc_eq]; congr 1; ext x
  --> x : E3  ⊢ ↑f x * ↑((Pj 0 a) ((Pj 1 b) ((Pj 2 c) f))) x = ↑f x * ↑(t3 a b c) x * ip ↑f ↑(t3 a b c)
  simp only [ip,t3,this,Pj_eq,u]; simp [← integral_const_mul, ← integral_mul_const]; congr! 6; /-> x✝² x✝¹ x✝ : Space  ⊢ ↑f x * (↑a (x 0) * (↑b (x 1) * (↑c (x 2) * (↑f ![x✝², x✝¹, x✝] * ↑c x✝) * ↑b x✝¹) * ↑a x✝²)) = ↑f x * (↑a (x 0) * ↑b (x 1) * ↑c (x 2)) * (↑f ![x✝², x✝¹, x✝] * (↑a x✝² * ↑b x✝¹ * ↑c x✝)) -/ ring
def Ps (k) (s : Finset (Fin 5)) := ∑ i ∈ s, Pj k (ev i)
lemma bonf (s t r f) : nc f (Ps 0 s f)+nc f (Ps 1 t f)+nc f (Ps 2 r f) ≤ 2*nc f f+nc f (Ps 0 s (Ps 1 t (Ps 2 r f))) := by
  have a k s f g : nc (Ps k s f) g = nc f (Ps k s g) := by simp [Ps,Pj_sa]
  have b k s f : Ps k s (Ps k s f) = Ps k s f := by simp [Ps,Pj_id]
  have c k l (h : k ≠ l) s t f : Ps k s (Ps l t f) = Ps l t (Ps k s f) := by simp [Ps,Pj_co h]; /-> ⊢ ∑ x ∈ t, ∑ x_1 ∈ s, (Pj l (ev x)) ((Pj k (ev x_1)) f) = ∑ x ∈ s, ∑ c ∈ t, (Pj l (ev c)) ((Pj k (ev x)) f) -/ rw [Finset.sum_comm]
  have z f : 0 ≤ nc f f := ip0 _
  have p := z (f-Ps 0 s f-Ps 1 t (f-Ps 0 s f)); have q := z (f-Ps 2 r f-Ps 0 s (Ps 1 t (f-Ps 2 r f)))
  --> p : 0 ≤ (nc (f - (Ps 0 s) f - (Ps 1 t) (f - (Ps 0 s) f))) (f - (Ps 0 s) f - (Ps 1 t) (f - (Ps 0 s) f))
  --> q : 0 ≤ (nc (f - (Ps 2 r) f - (Ps 0 s) ((Ps 1 t) (f - (Ps 2 r) f)))) (f - (Ps 2 r) f - (Ps 0 s) ((Ps 1 t) (f - (Ps 2 r) f)))
  simp only [map_sub, LinearMap.sub_apply, a, b, c 1 0 (by decide), c 2 0 (by decide), c 2 1 (by decide)] at p q; linarith
def K3 (k : Fin 3) := kin (E := E3) (fun v => Pi.single k v)
def C3 (k) := pot _ (li k).inv
def V3 (i j) (h : i ≠ j) := pot _ (lij i j h).inv
def qq : M3 →ₗ[ℝ] M3 →ₗ[ℝ] ℝ := ∑ k, ((1/2:ℝ) • K3 k-C3 k)+(9/8:ℝ) • nn
def VT : M3 →ₗ[ℝ] M3 →ₗ[ℝ] ℝ := V3 0 1 (by decide)+V3 0 2 (by decide)+V3 1 2 (by decide)
lemma qq_eq (f g) : qq f g = ∑ k, (1/2*K3 k f g-C3 k f g)+9/8*nn f g := by simp [qq]
lemma ins_eq (k p y) : ins k p y = ins k p 0+Pi.single k y := by
  ext1 i; rw [← ins_u k p 0 y]; /-> i : Fin 3  ⊢ update (ins k p 0) k y i = (ins k p 0 + Pi.single k y) i -/ by_cases h : i = k <;> simp [h,-ins_u]
lemma Test.sl {f : E3 → ℝ} (t : Test f) (k p) (c : Space) : Test fun y => f (ins k p (y+c)) := by
  have : Test fun y => f (update (ins k p 0) k y) := ⟨t.1.comp (contDiff_update _ _ _), t.2.comp_isClosedEmbedding (isClosedEmbedding_update _ _)⟩
  simp only [ins_u] at this
  --> this : Test fun y => f (ins k p y)
  exact ⟨this.1.comp (contDiff_id.add contDiff_const), this.2.comp_homeomorph (.addRight c)⟩
def slc (f : M3) (t : Test f.1) (k : Fin 3) (p : Fin 2 → Space) (c : Space) : M1 := ⟨_,(t.sl k p c).dc⟩
lemma slc_n (f t k) (c : _ → Space) : HI (fun p => nn (slc f t k p (c p)) (slc f t k p (c p))) (nn f f) :=
  ((hpot _ f f).sl k).cg (fun p => (integral_add_right_eq_self _ (c p)).symm) rfl
lemma slc_k (f t k) (c : _ → Space) : HI (fun p => kin id (slc f t k p (c p)) (slc f t k p (c p))) (K3 k f f) := by
  simp only [K3,kin_eq]
  --> ⊢ HI (fun p => ∑ k_1, ip (D (id (ee k_1)) ↑(slc f t k p (c p))) (D (id (ee k_1)) ↑(slc f t k p (c p)))) (∑ k_1, ip (D (Pi.single k (ee k_1)) ↑f) (D (Pi.single k (ee k_1)) ↑f)) volume
  refine .sum _ fun m => ((HI.of (((dd f).d _).ii ((dd f).d _))).sl k).cg (fun p => (integral_add_right_eq_self _ (c p)).symm.trans ?_) rfl
  --> m : Fin 3;  p : Fin 2 → Space
  --> ⊢ ∫ (x : Space), D (Pi.single k (ee m)) (↑f) (ins k p (x + c p)) * D (Pi.single k (ee m)) (↑f) (ins k p (x + c p)) ∂volume = ip (D (id (ee m)) ↑(slc f t k p (c p))) (D (id (ee m)) ↑(slc f t k p (c p)))
  have this v y : D v (slc f t k p (c p)).1 y = D (Pi.single k v) f.1 (ins k p (y+c p)) := by
    have := (((ContinuousLinearMap.single ℝ (fun _ : Fin 3 => Space) k).hasFDerivAt).comp y ((hasFDerivAt_id y).add_const (c p))).const_add (ins k p 0)
    --> this : HasFDerivAt (fun x => ins k p 0 + (⇑(ContinuousLinearMap.single ℝ (fun x => Space) k) ∘ fun x => id x + c p) x) (ContinuousLinearMap.single ℝ (fun x => Space) k ∘SL ContinuousLinearMap.id ℝ Space) y
    simp only [comp, ContinuousLinearMap.single_apply, ← ins_eq] at this
    --> this : HasFDerivAt (fun x => ins k p (id x + c p)) … y
    exact D_of ((t.df _).hasFDerivAt.comp y this) v
  simp [ip,this]
lemma slc_c (f t k) : HI (fun p => cc (slc f t k p 0) (slc f t k p 0)) (C3 k f f) := ((hpot _ f f).sl k).cg (fun p => by simp [cc,pot_eq,slc]) rfl
lemma coul (f : M1) : cc f f ≤ 1/4*kin id f f+nn f f := by
  have := sturm ⟨2,by norm_num⟩ 0 f (by simp); simp [kk] at this; /-> this : 2 * 2 * (cc f) f ≤ ((kin id) f) f + 2 ^ 2 * (nn f) f -/ linarith
structure Apx (F : ℕ → M3) (f : M3) : Prop where
  t : ∀ n, Test (F n).1
  p : ∀ W w, Tendsto (fun n => pot W w (F n) (F n)) atTop (𝓝 (pot W w f f))
  k : ∀ k, Tendsto (fun n => K3 k (F n) (F n)) atTop (𝓝 (K3 k f f))
  l : ∀ g, Tendsto (fun n => nn (F n) g) atTop (𝓝 (nn f g))
def sw : E3 →L[ℝ] E3 := .pi fun i => pj (Equiv.swap 0 1 i)
lemma sw_eq (x) : sw x = x ∘ Equiv.swap 0 1 := rfl
def As (f : E3 → ℝ) := ∀ x, f (x ∘ Equiv.swap 0 1) = -f x
lemma apx (f : M3) : ∃ F, Apx F f ∧ (As f.1 → ∀ n, As (F n).1) := by
  obtain ⟨c,h,i⟩ := exCut (E := E3)
  --> c : ℕ → E3 → ℝ;  h : Cut c;  i : ∀ (n : ℕ), Ins (c n)
  have H := h.mul (h.pull sw (by
    --> ⊢ Mor sw
    rintro (i|p); /-> i : Fin 3  ⊢ ∃ b, ∀ (x : E3), ‖(Geo.l (Sum.inl i)) (sw x)‖ = ‖(Geo.l b) x‖ -/ exact ⟨.inl (Equiv.swap 0 1 i), fun _ => rfl⟩
    --> p : { p // p.1 ≠ p.2 }  ⊢ ∃ b, ∀ (x : E3), ‖(Geo.l (Sum.inr p)) (sw x)‖ = ‖(Geo.l b) x‖
    exact ⟨.inr ⟨(Equiv.swap 0 1 p.1.1, Equiv.swap 0 1 p.1.2), by simpa using p.2⟩, fun _ => rfl⟩))
  --> H : Cut fun n x => c n x * c n (sw x)
  have I n := (i n).mul fun x => c n (sw x)
  --> I : ∀ (n : ℕ), Ins fun x => c n x * c n (sw x)
  have t := H.test I (dd f).sm
  --> t : ∀ (n : ℕ), Test fun x => c n x * c n (sw x) * ↑f x
  refine ⟨fun n => ⟨_,(t n).dc⟩, ⟨t, fun W w => (H.lv (hpot w f f).1 2).congr fun n => intU fun x _ => by simp only []; ring, fun k => ?_,
    fun g => (H.lv (hpot (T.const 1).up f g).1 1).congr fun n => intU fun x _ => by simp only []; ring⟩, fun a n x => ?_⟩
  --> k : Fin 3
  --> ⊢ Tendsto (fun n => ((K3 k) ⟨fun x => c n x * c n (sw x) * ↑f x, ⋯⟩) ⟨fun x => c n x * c n (sw x) * ↑f x, ⋯⟩) atTop (𝓝 (((K3 k) f) f))
  · rw [K3, kin_eq]; refine (tendsto_finset_sum _ fun m _ => ?_).congr fun n => (kin_eq _ _ _).symm
    --> m : Fin 3;  x✝ : m ∈ Finset.univ
    --> ⊢ Tendsto (fun b => ip (D (Pi.single k (ee m)) ↑⟨fun x => c b x * c b (sw x) * ↑f x, ⋯⟩) (D (Pi.single k (ee m)) ↑⟨fun x => c b x * c b (sw x) * ↑f x, ⋯⟩)) atTop (𝓝 (ip (D (Pi.single k (ee m)) ↑f) (D (Pi.single k (ee m)) ↑f)))
    simp only [ip, ← sq]; /-> ⊢ Tendsto (fun b => ∫ (x : Fin 3 → Space), D (Pi.single k (ee m)) (fun x => c b x * c b (sw x) * ↑f x) x ^ 2) atTop (𝓝 (∫ (x : E3), D (Pi.single k (ee m)) (↑f) x ^ 2)) -/ exact H.ld I (dd f) _ 2 fun g h => T.l2 h
  --> a : As ↑f;  n : ℕ;  x : Fin 3 → Space
  --> ⊢ ↑((fun n => ⟨fun x => c n x * c n (sw x) * ↑f x, ⋯⟩) n) (x ∘ ⇑(Equiv.swap 0 1)) = -↑((fun n => ⟨fun x => c n x * c n (sw x) * ↑f x, ⋯⟩) n) x
  · simp only [sw_eq, a x]; /-> ⊢ c n (x ∘ ⇑(Equiv.swap 0 1)) * c n ((x ∘ ⇑(Equiv.swap 0 1)) ∘ ⇑(Equiv.swap 0 1)) * -↑f x = -(c n x * c n (x ∘ ⇑(Equiv.swap 0 1)) * ↑f x) -/ simp [comp_def, mul_comm]
lemma Apx.q {F f} (a : Apx F f) : Tendsto (fun n => qq (F n) (F n)) atTop (𝓝 (qq f f)) := by
  simp only [qq_eq]; /-> ⊢ Tendsto (fun n => ∑ k, (1 / 2 * ((K3 k) (F n)) (F n) - ((C3 k) (F n)) (F n)) + 9 / 8 * (nn (F n)) (F n)) atTop (𝓝 (∑ k, (1 / 2 * ((K3 k) f) f - ((C3 k) f) f) + 9 / 8 * (nn f) f)) -/ exact (tendsto_finset_sum _ fun k _ => ((a.k k).const_mul _).sub (a.p _ _)).add ((a.p _ _).const_mul _)
lemma Apx.v {F f} (a : Apx F f) : Tendsto (fun n => VT (F n) (F n)) atTop (𝓝 (VT f f)) := ((a.p _ _).add (a.p _ _)).add (a.p _ _)
lemma C3_le (k f) : C3 k f f ≤ 1/4*K3 k f f+nn f f := by
  obtain ⟨F,a,-⟩ := apx f
  --> F : ℕ → ↥M3;  a : Apx F f
  exact le_of_tendsto_of_tendsto' (a.p _ _) (((a.k k).const_mul _).add (a.p _ _)) fun n =>
    (slc_c _ (a.t n) k).le (((slc_k _ (a.t n) k 0).cm _).add (slc_n _ (a.t n) k 0)) (.of_forall fun p => coul _)
lemma V3_le (k j h f) : V3 k j h f f ≤ 1/4*K3 k f f+nn f f := by
  obtain ⟨F,a,-⟩ := apx f
  --> F : ℕ → ↥M3;  a : Apx F f
  refine le_of_tendsto_of_tendsto' (a.p _ _) (((a.k k).const_mul _).add (a.p _ _)) fun n =>
    ((hpot _ _ _).sl k).le (((slc_k _ (a.t n) k (ins k · 0 j)).cm _).add (slc_n _ (a.t n) k (ins k · 0 j))) (.of_forall fun p => le_trans (le_of_eq ?_) (coul _))
  --> n : ℕ;  p : Fin 2 → Space
  --> ⊢ ∫ (y : Space), ‖ins k p y k - ins k p y j‖⁻¹ * (↑(F n) (ins k p y) * ↑(F n) (ins k p y)) = (cc (slc (F n) ⋯ k p (ins k p 0 j))) (slc (F n) ⋯ k p (ins k p 0 j))
  have e y : ins k p (y+ins k p 0 j) j = ins k p 0 j := by rw [ins_eq]; /-> ⊢ (ins k p 0 + Pi.single k (y + ins k p 0 j)) j = ins k p 0 j -/ simp [h.symm]
  rw [← integral_add_right_eq_self _ (ins k p 0 j)]; /-> ⊢ ∫ (x : Space), ‖ins k p (x + ins k p 0 j) k - ins k p (x + ins k p 0 j) j‖⁻¹ * (↑(F n) (ins k p (x + ins k p 0 j)) * ↑(F n) (ins k p (x + ins k p 0 j))) ∂volume = … -/ simp [cc,pot_eq,slc,e]
lemma gap3 (f : M3) : 5/72*nn f f ≤ qq f f+(1/6*nn f (t3 (ev 0) (ev 0) (ev 0))^2+5/72*∑ i, (nn f (t3 (ev i) (ev 0) (ev 0))^2+nn f (t3 (ev 0) (ev i) (ev 0))^2+nn f (t3 (ev 0) (ev 0) (ev i))^2)+5/72*nn f (t3 (ev 0) (ev 0) (ev 0))^2) := by
  obtain ⟨F,a,-⟩ := apx f
  --> F : ℕ → ↥M3;  a : Apx F f
  have l g := (a.l g).pow 2
  --> l : ∀ (g : ↥(DD E3)), Tendsto (fun x => (nn (F x)) g ^ 2) atTop (𝓝 ((nn f) g ^ 2))
  refine le_of_tendsto_of_tendsto' ((a.p _ _).const_mul _) (a.q.add ((((l _).const_mul _).add ((tendsto_finset_sum _ fun i _ => ((l _).add (l _)).add (l _)).const_mul _)).add ((l _).const_mul _))) fun n => ?_
  --> n : ℕ
  --> ⊢ 5 / 72 * ((pot (fun x => 1) ⋯) (F n)) (F n) ≤ (qq (F n)) (F n) + (1 / 6 * (nn (F n)) (t3 (ev 0) (ev 0) (ev 0)) ^ 2 + 5 / 72 * ∑ c, ((nn (F n)) (t3 (ev c) (ev 0) (ev 0)) ^ 2 + (nn (F n)) (t3 (ev 0) (ev c) (ev 0)) ^ 2 + (nn (F n)) (t3 (ev 0) (ev 0) (ev c)) ^ 2) + 5 / 72 * (nn (F n)) (t3 (ev 0) (ev 0) (ev 0)) ^ 2)
  have t := a.t n; generalize F n = g at t
  --> g : ↥M3;  t : Test ↑g
  --> ⊢ 5 / 72 * ((pot (fun x => 1) ⋯) g) g ≤ (qq g) g + (1 / 6 * (nn g) (t3 (ev 0) (ev 0) (ev 0)) ^ 2 + 5 / 72 * ∑ c, ((nn g) (t3 (ev c) (ev 0) (ev 0)) ^ 2 + (nn g) (t3 (ev 0) (ev c) (ev 0)) ^ 2 + (nn g) (t3 (ev 0) (ev 0) (ev c)) ^ 2) + 5 / 72 * (nn g) (t3 (ev 0) (ev 0) (ev 0)) ^ 2)
  obtain ⟨C,h⟩ := (t.1.continuous.mul (Continuous.inv₀ (f := ro3) (by unfold ro3 ro; fun_prop) fun x => (ro30 x).ne')).bounded_above_of_compact_support t.2.mul_right
  --> C : ℝ;  h : ∀ (x : E3), ‖(↑g * ro3⁻¹) x‖ ≤ C
  let G : CB := ⟨g.1,t.1.continuous.measurable,C,(norm_nonneg _).trans (h 0),fun x => by simpa [abs_of_pos (ro30 x), mul_inv_le_iff₀ (ro30 x)] using h x⟩
  have P k i : HI (fun p => nn (slc g t k p 0) (ev i)^2) (nc G (Pj k (ev i) G)) := (Pj_in k _ G G).cg (fun p => by simp [nn_eq,ip,slc,sq,G]) rfl
  have S k := ((((slc_n g t k 0).cm (-1/18)).sub ((P k 0).cm (3/8))).sub ((HI.sum .univ (P k)).cm (5/72))).le (((slc_k g t k 0).cm (1/2)).sub (slc_c g t k)) (.of_forall fun p => gap1 _)
  --> S : ∀ (k : Fin 3), -1 / 18 * (nn g) g - 3 / 8 * (nc G) ((Pj k (ev 0)) G) - 5 / 72 * ∑ i, (nc G) ((Pj k (ev i)) G) ≤ 1 / 2 * ((K3 k) g) g - ((C3 k) g) g
  have b0 := bonf {0} {0} {0} G; have b1 := bonf .univ {0} {0} G; have b2 := bonf {0} .univ {0} G; have b3 := bonf {0} {0} .univ G
  --> b0 : (nc G) ((Ps 0 {0}) G) + (nc G) ((Ps 1 {0}) G) + (nc G) ((Ps 2 {0}) G) ≤ 2 * (nc G) G + (nc G) ((Ps 0 {0}) ((Ps 1 {0}) ((Ps 2 {0}) G)))
  --> b1 : (nc G) ((Ps 0 Finset.univ) G) + (nc G) ((Ps 1 {0}) G) + (nc G) ((Ps 2 {0}) G) ≤ 2 * (nc G) G + (nc G) ((Ps 0 Finset.univ) ((Ps 1 {0}) ((Ps 2 {0}) G)))
  --> b2 : (nc G) ((Ps 0 {0}) G) + (nc G) ((Ps 1 Finset.univ) G) + (nc G) ((Ps 2 {0}) G) ≤ 2 * (nc G) G + (nc G) ((Ps 0 {0}) ((Ps 1 Finset.univ) ((Ps 2 {0}) G)))
  --> b3 : (nc G) ((Ps 0 {0}) G) + (nc G) ((Ps 1 {0}) G) + (nc G) ((Ps 2 Finset.univ) G) ≤ 2 * (nc G) G + (nc G) ((Ps 0 {0}) ((Ps 1 {0}) ((Ps 2 Finset.univ) G)))
  have e (u : M3) : ip G.1 u.1 = nn g u := (nn_eq g u).symm
  simp only [Ps, Finset.sum_singleton, LinearMap.sum_apply, map_sum, Pj_3, e, show nc G G = nn g g from e g] at b0 b1 b2 b3
  --> b0 : (nc G) ((Pj 0 (ev 0)) G) + (nc G) ((Pj 1 (ev 0)) G) + (nc G) ((Pj 2 (ev 0)) G) ≤ 2 * (nn g) g + (nn g) (t3 (ev 0) (ev 0) (ev 0)) ^ 2
  --> b1 : ∑ x, (nc G) ((Pj 0 (ev x)) G) + (nc G) ((Pj 1 (ev 0)) G) + (nc G) ((Pj 2 (ev 0)) G) ≤ 2 * (nn g) g + ∑ x, (nn g) (t3 (ev x) (ev 0) (ev 0)) ^ 2
  --> b2 : (nc G) ((Pj 0 (ev 0)) G) + ∑ x, (nc G) ((Pj 1 (ev x)) G) + (nc G) ((Pj 2 (ev 0)) G) ≤ 2 * (nn g) g + ∑ x, (nn g) (t3 (ev 0) (ev x) (ev 0)) ^ 2
  --> b3 : (nc G) ((Pj 0 (ev 0)) G) + (nc G) ((Pj 1 (ev 0)) G) + ∑ x, (nc G) ((Pj 2 (ev x)) G) ≤ 2 * (nn g) g + ∑ x, (nn g) (t3 (ev 0) (ev 0) (ev x)) ^ 2
  change _*nn g g ≤ _
  --> ⊢ 5 / 72 * (nn g) g ≤ …
  simp only [qq_eq, Fin.sum_univ_three, Finset.sum_add_distrib]; /-> ⊢ 5 / 72 * (nn g) g ≤ 1 / 2 * ((K3 0) g) g - ((C3 0) g) g + (1 / 2 * ((K3 1) g) g - ((C3 1) g) g) + (1 / 2 * ((K3 2) g) g - ((C3 2) g) g) + 9 / 8 * (nn g) g + (… + 5 / 72 * (∑ x, (nn g) (t3 (ev x) (ev 0) (ev 0)) ^ 2 + ∑ x, (nn g) (t3 (ev 0) (ev x) (ev 0)) ^ 2 + ∑ x, (nn g) (t3 (ev 0) (ev 0) (ev x)) ^ 2) + …) -/ linarith [S 0,S 1,S 2]
lemma pauli (f : E3 → ℝ) : Pauli 2 f ↔ As f := ⟨fun h => h 0 1 (by decide) (by decide), fun h i j a b => by
  --> ⊢ ∀ (x : Fin 3 → Space), f (x ∘ ⇑(Equiv.swap i j)) = -f x
  obtain ⟨rfl,rfl⟩ | ⟨rfl,rfl⟩ : (i = 0 ∧ j = 1) ∨ (i = 1 ∧ j = 0) := by omega
  --> ⊢ ∀ (x : Fin 3 → Space), f (x ∘ ⇑(Equiv.swap 0 1)) = -f x
  exact h; /-> ⊢ ∀ (x : Fin 3 → Space), f (x ∘ ⇑(Equiv.swap 1 0)) = -f x -/ rwa [Equiv.swap_comm]⟩
abbrev Sys (t : ℝ) := inPotential 3 2 t fun r => -1/‖r‖
lemma ener (t) (f : M3) : (Sys t).energy f.1 = qq f f+t*VT f f-9/8*nn f f := by
  have k i := (HI.sum .univ fun m => .of (((dd f).d (Pi.single i (ee m))).ii ((dd f).d (Pi.single i (ee m))))).cg (b := K3 i f f) (fun _ => rfl) (kin_eq _ _ _).symm
  --> k : ∀ (i : Fin 3), HI (fun x => ∑ i_1, D (Pi.single i (ee i_1)) (↑f) x * D (Pi.single i (ee i_1)) (↑f) x) (((K3 i) f) f) volume
  have v : HI (X := E3) _ (VT f f) := ((hpot _ f f).add (hpot _ f f)).add (hpot _ f f)
  rw [Particles.energy, ((HI.sum .univ fun i => ((k i).cm (1/2)).sub (hpot (li i).inv f f)).add (v.cm t)).eq (.of_forall fun x => ?_)]
  --> ⊢ ∑ i, (1 / 2 * ((K3 i) f) f - ((pot (fun x => ‖x i‖⁻¹) ⋯) f) f) + t * (VT f) f = …
  · simp only [qq_eq,C3]; /-> ⊢ … = ∑ k, (1 / 2 * ((K3 k) f) f - ((pot (fun x => ‖x k‖⁻¹) ⋯) f) f) + 9 / 8 * (nn f) f + t * (VT f) f - 9 / 8 * (nn f) f -/ ring
  --> x : E3
  --> ⊢ kinetic (Sys t).mass (↑f) x + (Sys t).potential x * ↑f x ^ 2 = ∑ i, (1 / 2 * ∑ i_1, D (Pi.single i (ee i_1)) (↑f) x * D (Pi.single i (ee i_1)) (↑f) x - ‖x i‖⁻¹ * (↑f x * ↑f x)) + t * (‖x 0 - x 1‖⁻¹ * (↑f x * ↑f x) + ‖x 0 - x 2‖⁻¹ * (↑f x * ↑f x) + ‖x 1 - x 2‖⁻¹ * (↑f x * ↑f x))
  simp [kinetic,inPotential,Fin.sum_univ_three,D,ee,show Finset.Iio (0:Fin 3) = ∅ by decide,show Finset.Iio (1:Fin 3) = {0} by decide,show Finset.Iio (2:Fin 3) = {0,1} by decide,norm_sub_rev]; ring
lemma n30 (f : M3) : 0 ≤ nn f f := nn_eq f f ▸ ip0 _
lemma E_char (t L : ℝ) (h : ∀ f : M3, As f.1 → L*nn f f ≤ qq f f+t*VT f f) (f : M3) (s : As f.1) (p : 0 < nn f f) :
    L ≤ scaledEnergy t+9/8 ∧ (scaledEnergy t+9/8)*nn f f ≤ qq f f+t*VT f f := by
  have lb : L-9/8 ∈ lowerBounds ((Sys t).energy '' {ψ | (Sys t).IsState ψ}) := by
    rintro _ ⟨g,⟨a,b,c,d⟩,rfl⟩
    --> g : (Fin 3 → Space) → ℝ;  a : ContDiff ℝ (↑⊤) g;  b : HasCompactSupport g;  c : (Sys t).Allowed g
    --> d : ∫ (x : Fin 3 → Space), g x ^ 2 = 1  ⊢ L - 9 / 8 ≤ (Sys t).energy g
    let G : M3 := ⟨g,Test.dc ⟨a,b⟩⟩
    have n : nn G G = 1 := by rw [nn_eq, ← d]; /-> ⊢ ip ↑G ↑G = ∫ (x : Fin 3 → Space), g x ^ 2 -/ simp [ip,sq,G]
    have := h G ((pauli _).1 c); have e := ener t G; rw [n] at this e; /-> this : L * 1 ≤ (qq G) G + t * (VT G) G;  e : (Sys t).energy ↑G = (qq G) G + t * (VT G) G - 9 / 8 * 1 -/ exact le_of_le_of_eq (by linarith) e.symm
  obtain ⟨F,a,b⟩ := apx f
  --> F : ℕ → ↥M3;  a : Apx F f;  b : As ↑f → ∀ (n : ℕ), As ↑(F n)
  have E : ∀ᶠ n in atTop, (qq (F n) (F n)+t*VT (F n) (F n))/nn (F n) (F n)-9/8 ∈ (Sys t).energy '' {ψ | (Sys t).IsState ψ} := by
    filter_upwards [(a.p _ _).eventually_const_lt p] with n (p : 0 < nn (F n) (F n))
    --> n : ℕ;  p : 0 < (nn (F n)) (F n)
    let c := (√(nn (F n) (F n)))⁻¹
    have e (B : M3 →ₗ[ℝ] M3 →ₗ[ℝ] ℝ) : B (c • F n) (c • F n) = B (F n) (F n)/nn (F n) (F n) := by
      simp [c, ← mul_assoc, ← mul_inv, mul_self_sqrt p.le]; /-> ⊢ ((nn (F n)) (F n))⁻¹ * (B (F n)) (F n) = (B (F n)) (F n) / (nn (F n)) (F n) -/ ring
    refine ⟨(c • F n).1, ⟨(a.t n).1.const_smul c, (a.t n).2.mul_left (f := fun _ => c), (pauli _).2 fun x => by simp [b s n x], ?_⟩, ?_⟩
    --> ⊢ ∫ (x : Fin 3 → Space), ↑(c • F n) x ^ 2 = 1
    · simp only [sq]; /-> ⊢ ∫ (x : Fin 3 → Space), ↑(c • F n) x * ↑(c • F n) x = 1 -/ rw [← ip, ← nn_eq, e, div_self p.ne']
    --> ⊢ (Sys t).energy ↑(c • F n) = ((qq (F n)) (F n) + t * (VT (F n)) (F n)) / (nn (F n)) (F n) - 9 / 8
    · rw [ener,e,e,e]; /-> ⊢ (qq (F n)) (F n) / (nn (F n)) (F n) + t * ((VT (F n)) (F n) / (nn (F n)) (F n)) - 9 / 8 * ((nn (F n)) (F n) / (nn (F n)) (F n)) = … -/ field_simp
  refine ⟨sub_le_iff_le_add.1 (le_csInf ⟨_,E.exists.choose_spec⟩ lb), (le_div_iff₀ p).1 (ge_of_tendsto ((a.q.add (a.v.const_mul t)).div (a.p _ _) p.ne') (E.mono fun n h => ?_))⟩
  --> n : ℕ
  --> h : ((qq (F n)) (F n) + t * (VT (F n)) (F n)) / (nn (F n)) (F n) - 9 / 8 ∈ (Sys t).energy '' {ψ | (Sys t).IsState ψ}
  --> ⊢ scaledEnergy t + 9 / 8 ≤ ((fun x => (qq (F x)) (F x) + t * (VT (F x)) (F x)) / fun n => ((pot (fun x => 1) ⋯) (F n)) (F n)) n
  exact le_sub_iff_add_le.1 (csInf_le ⟨_,lb⟩ h)
end Li
end
-- uses G
noncomputable section
open MeasureTheory Filter Topology Real Function Numerics
open Finset (sum_congr mul_sum sum_mul)
namespace Li
lemma n3c (f g : M3) : nn f g = nn g f := potc _ _ _ _
lemma qqc (f g) : qq f g = qq g f := by simp only [qq_eq,K3,C3,kinc _ f,potc _ _ f,n3c f]
lemma VTc (f g) : VT f g = VT g f := by simp only [VT,LinearMap.add_apply,V3,potc _ _ f]
lemma hVT (f g : M3) : HI (fun x => (‖x 0-x 1‖⁻¹+‖x 0-x 2‖⁻¹+‖x 1-x 2‖⁻¹)*(f.1 x*g.1 x)) (VT f g) :=
  (((hpot (lij 0 1 (by decide)).inv f g).add (hpot (lij 0 2 (by decide)).inv f g)).add (hpot (lij 1 2 (by decide)).inv f g)).cg (fun _ => by ring) rfl
lemma VT0 (f) : 0 ≤ VT f f := (hVT f f).2 ▸ integral_nonneg fun x => mul_nonneg (by positivity) (mul_self_nonneg _)
lemma hn1 (f g : M1) : HI (fun x => f.1 x*g.1 x) (nn f g) := ⟨(dd f).ii (dd g), (nn_eq f g).symm⟩
lemma hn3 (f g : M3) : HI (fun x => f.1 x*g.1 x) (nn f g) := ⟨(dd f).ii (dd g), (nn_eq f g).symm⟩
def D1 : Submodule ℝ (E3 → ℝ) where
  carrier := {f | Dc 1 f}
  add_mem' := T.add
  zero_mem' := T.zero
  smul_mem' c _ h := T.cm h c
lemma i11 (f g : D1) : Integrable fun x => f.1 x*g.1 x := T.ii (n := 1) (m := 1) f.2 g.2
def n1 := mkB (M := D1) (fun f g => ip f.1 g.1) (fun _ _ => ipc _ _) (fun f g h => by simp [ip,add_mul,integral_add (i11 f h) (i11 g h)]) (by simp [ip,mul_assoc,integral_const_mul])
lemma n1_eq (f g) : n1 f g = ∫ x, f.1 x*g.1 x := rfl
def inc (f : M3) : D1 := ⟨f.1,(dd f).up (m := 1)⟩
variable {i j k : Fin 3}
def tt (h : Ds i j k) (F : DD E2) (c : M1) : M3 := ⟨_,h.t (dd F) c⟩
lemma tt_q (h : Ds i j k) (F : DD E2) (c : M1) {a : E2 → ℝ} {e : ℝ} (A : ∀ᵐ x, H2 F.1 x (a x)) (B : ∀ᵐ x, Hx c.1 x (e*c.1 x)) (f : M3) :
    qq f (tt h F c) = ∫ x, f.1 x*((a (x i,x j)+(e+9/8)*F.1 (x i,x j))*c.1 (x k)) := by
  have K m : HI (fun x => -1*(f.1 x*lap (fun v => Pi.single m v) (tt h F c).1 x)) (K3 m f (tt h F c)) :=
    ((HI.of ((dd f).ii ((dd (tt h F c)).lap _))).cm (-1)).cg (fun _ => rfl) (by simp [K3,kin_lap])
  rw [qq_eq]; refine (((HI.sum _ fun m => ((K m).cm _).sub (hpot _ _ _)).add ((hn3 _ _).cm _)).eq ?_).symm
  --> ⊢ ∀ᵐ (x : E3), … = ∑ i_1, (1 / 2 * (-1 * (↑f x * lap (fun v => Pi.single i_1 v) (↑(tt h F c)) x)) - ‖x i_1‖⁻¹ * (↑f x * ↑(tt h F c) x)) + 9 / 8 * (↑f x * ↑(tt h F c) x)
  obtain ⟨s,m,S⟩ := h.mp
  --> s : E3 ≃ᵐ E2 × Space;  m : MeasurePreserving (⇑s) volume volume
  --> S : ∀ (x : E3), s x = ((x i, x j), x k)
  filter_upwards [m.quasiMeasurePreserving.ae (Measure.quasiMeasurePreserving_fst.ae A), m.quasiMeasurePreserving.ae (Measure.quasiMeasurePreserving_snd.ae B), aeU (E := E3)] with x A B u
  --> x : E3;  A : H2 (↑F) (s x).1 (a (s x).1);  B : Hx (↑c) (s x).2 (e * ↑c (s x).2);  u : U x
  simp only [S] at A B; obtain ⟨p,q,P,Q,E⟩ := A
  --> A : ∀ᵐ (x : E2), H2 (↑F) x (a x);  B : Hx (↑c) (x k) (e * ↑c (x k));  p q : ℝ
  --> P : Hx (fun y => ↑F (y, (x i, x j).2)) (x i, x j).1 p
  --> Q : Hx (fun y => ↑F ((x i, x j).1, y)) (x i, x j).2 q;  E : a (x i, x j) = p + q
  have ⟨h1,h2,h3⟩ := h
  --> h1 : i ≠ j;  h2 : i ≠ k;  h3 : j ≠ k
  --> K : ∀ (m : Fin 3), HI (fun x => -1 * (↑f x * lap (fun v => Pi.single m v) (↑(tt ⋯ F c)) x)) (((K3 m) f) (tt ⋯ F c)) volume
  --> ⊢ … = ∑ i_1, (1 / 2 * (-1 * (↑f x * lap (fun v => Pi.single i_1 v) (↑(tt ⋯ F c)) x)) - ‖x i_1‖⁻¹ * (↑f x * ↑(tt ⋯ F c) x)) + 9 / 8 * (↑f x * ↑(tt ⋯ F c) x)
  rw [h.sum, Lap.eq (P.cm (c.1 (x k))) (dd _) u (fun v => Pi.single i v), Lap.eq (Q.cm (c.1 (x k))) (dd _) u (fun v => Pi.single j v), Lap.eq (B.cm (F.1 (x i,x j))) (dd _) u (fun v => Pi.single k v), E]
  · simp only [tt]; ring
  --> ⊢ ∀ (s : ℝ) (v : Space), ↑F (x i, x j) * ↑c (x k + s • v) = ↑(tt ⋯ F c) (x + s • Pi.single k v)
  all_goals intro s v; simp [tt,h1,h2,h3,h1.symm,h2.symm,h3.symm,mul_comm]
lemma d021 : Ds 0 2 1 := by decide
lemma d120 : Ds 1 2 0 := by decide
def Sl : M1 →ₗ[ℝ] M3 where
  toFun u := t3 u (O 0) (O 0)-t3 (O 0) u (O 0)
  map_add' u v := by ext; simp [t3]; /-> x✝ : E3  ⊢ (↑u (x✝ 0) + ↑v (x✝ 0)) * ↑(O 0) (x✝ 1) * ↑(O 0) (x✝ 2) - ↑(O 0) (x✝ 0) * (↑u (x✝ 1) + ↑v (x✝ 1)) * ↑(O 0) (x✝ 2) = ↑u (x✝ 0) * ↑(O 0) (x✝ 1) * ↑(O 0) (x✝ 2) - ↑(O 0) (x✝ 0) * ↑u (x✝ 1) * ↑(O 0) (x✝ 2) + (↑v (x✝ 0) * ↑(O 0) (x✝ 1) * ↑(O 0) (x✝ 2) - ↑(O 0) (x✝ 0) * ↑v (x✝ 1) * ↑(O 0) (x✝ 2)) -/ ring
  map_smul' c v := by ext; simp [t3]; /-> x✝ : E3  ⊢ c * ↑v (x✝ 0) * ↑(O 0) (x✝ 1) * ↑(O 0) (x✝ 2) - ↑(O 0) (x✝ 0) * (c * ↑v (x✝ 1)) * ↑(O 0) (x✝ 2) = c * (↑v (x✝ 0) * ↑(O 0) (x✝ 1) * ↑(O 0) (x✝ 2) - ↑(O 0) (x✝ 0) * ↑v (x✝ 1) * ↑(O 0) (x✝ 2)) -/ ring
lemma Sl_eq (u) : Sl u = t3 u (O 0) (O 0)-t3 (O 0) u (O 0) := rfl
@[simp] lemma sw2 : Equiv.swap (0:Fin 3) 1 2 = 2 := by decide
lemma Sl_as (u) : As (Sl u).1 := fun x => by simp [Sl_eq,t3]; /-> ⊢ ↑u (x 1) * ↑(O 0) (x 0) * ↑(O 0) (x 2) - ↑(O 0) (x 1) * ↑u (x 0) * ↑(O 0) (x 2) = ↑(O 0) (x 0) * ↑u (x 1) * ↑(O 0) (x 2) - ↑u (x 0) * ↑(O 0) (x 1) * ↑(O 0) (x 2) -/ ring
lemma Sl_q {u} (h : u ∈ Eg k2 1) (f) : qq f (Sl u) = 0 := by
  have a := HO (c := 0) (by simp); have b := strong0 (hh2 h)
  --> a : ∀ᵐ (x : Space), Hx (↑(O 0)) x (-nu 0 ^ 2 / 2 * ↑(O 0) x)
  --> b : ∀ᵐ (x : Space), Hx (↑u) x (-1 / 8 * ↑u x)
  rw [Sl_eq, map_sub, sub_eq_zero]
  --> ⊢ (qq f) (t3 u (O 0) (O 0)) = (qq f) (t3 (O 0) u (O 0))
  refine (tt_q d012 ⟨_,(dd u).tn (dd (O 0))⟩ _ (H2_tn b a) a f).trans (.trans (intU fun x _ => ?_) (tt_q d012 ⟨_,(dd (O 0)).tn (dd u)⟩ _ (H2_tn a b) a f).symm)
  --> x : E3;  x✝ : U x
  --> ⊢ ↑f x * ((↑(O 0) (x 0, x 1).2 * (-1 / 8 * ↑u (x 0, x 1).1) + ↑u (x 0, x 1).1 * (-nu 0 ^ 2 / 2 * ↑(O 0) (x 0, x 1).2) + (-nu 0 ^ 2 / 2 + 9 / 8) * ↑⟨fun x => ↑u x.1 * ↑(O 0) x.2, ⋯⟩ (x 0, x 1)) * ↑(O 0) (x 2)) = ↑f x * ((↑u (x 0, x 1).2 * (-nu 0 ^ 2 / 2 * ↑(O 0) (x 0, x 1).1) + ↑(O 0) (x 0, x 1).1 * (-1 / 8 * ↑u (x 0, x 1).2) + (-nu 0 ^ 2 / 2 + 9 / 8) * ↑⟨fun x => ↑(O 0) x.1 * ↑u x.2, ⋯⟩ (x 0, x 1)) * ↑(O 0) (x 2))
  simp only [show nu 0 = 1 from rfl]; /-> ⊢ ↑f x * ((↑(O 0) (x 1) * (-1 / 8 * ↑u (x 0)) + ↑u (x 0) * (-1 ^ 2 / 2 * ↑(O 0) (x 1)) + (-1 ^ 2 / 2 + 9 / 8) * (↑u (x 0) * ↑(O 0) (x 1))) * ↑(O 0) (x 2)) = ↑f x * ((↑u (x 1) * (-1 ^ 2 / 2 * ↑(O 0) (x 0)) + ↑(O 0) (x 0) * (-1 / 8 * ↑u (x 1)) + (-1 ^ 2 / 2 + 9 / 8) * (↑(O 0) (x 0) * ↑u (x 1))) * ↑(O 0) (x 2)) -/ ring
lemma t3_n (a b c d e f) : nn (t3 a b c) (t3 d e f) = nn a d*nn b e*nn c f :=
  (d012.prod ⟨(hn1 a d).1.mul_prod (hn1 b e).1, (integral_prod_mul _ _).trans congr($((hn1 a d).2)*$((hn1 b e).2))⟩ (hn1 c f)).eq (.of_forall fun x => by simp only [t3]; /-> ⊢ 1 * (↑a (x 0) * ↑b (x 1) * ↑c (x 2) * (↑d (x 0) * ↑e (x 1) * ↑f (x 2))) = ↑a (x 0) * ↑d (x 0) * (↑b (x 1) * ↑e (x 1)) * (↑c (x 2) * ↑f (x 2)) -/ ring)
lemma t3_v (a b c d e f : M1) : VT (t3 a b c) (t3 d e f) = Vf (a.1*d.1) (b.1*e.1)*nn c f+Vf (a.1*d.1) (c.1*f.1)*nn b e+Vf (b.1*e.1) (c.1*f.1)*nn a d := by
  have v (a b c d : M1) := hVf (f := a.1*b.1) (g := c.1*d.1) ((dd a).mm (dd b)) ((dd c).mm (dd d))
  --> v : ∀ (a b c d : ↥M1), HI (fun x => (uu x)⁻¹ * ((↑a * ↑b) x.1 * (↑c * ↑d) x.2)) (Vf (↑a * ↑b) (↑c * ↑d)) volume
  rw [← (hVT _ _).2]
  --> ⊢ ∫ (x : E3), (fun x => (‖x 0 - x 1‖⁻¹ + ‖x 0 - x 2‖⁻¹ + ‖x 1 - x 2‖⁻¹) * (↑(t3 a b c) x * ↑(t3 d e f) x)) x ∂volume = …
  exact (((d012.prod (v ..) (hn1 ..)).add (d021.prod (v ..) (hn1 ..))).add (d120.prod (v ..) (hn1 ..))).eq (.of_forall fun x => by simp only [t3,uu,Pi.mul_apply]; /-> x : E3  ⊢ … * (↑a (x 0) * ↑b (x 1) * ↑c (x 2) * (↑d (x 0) * ↑e (x 1) * ↑f (x 2))) = ‖x 0 - x 1‖⁻¹ * (↑a (x 0) * ↑d (x 0) * (↑b (x 1) * ↑e (x 1))) * (↑c (x 2) * ↑f (x 2)) + ‖x 0 - x 2‖⁻¹ * (↑a (x 0) * ↑d (x 0) * (↑c (x 2) * ↑f (x 2))) * (↑b (x 1) * ↑e (x 1)) + ‖x 1 - x 2‖⁻¹ * (↑b (x 1) * ↑e (x 1) * (↑c (x 2) * ↑f (x 2))) * (↑a (x 0) * ↑d (x 0)) -/ ring)
lemma Sl_n {u} (h : nn u (O 0) = 0) (v) : nn (Sl u) (Sl v) = 2*π^2*nn u v := by simp [Sl_eq,t3_n,h,n00]; /-> ⊢ (nn u) v * π * π + π * (nn u) v * π = 2 * π ^ 2 * (nn u) v -/ ring
lemma Sl_v {u} (h : nn u (O 0) = 0) : VT (Sl u) (Sl u) = 2*π*(2*Vf (u.1*u.1) ((O 0).1*(O 0).1)-Vf (u.1*(O 0).1) (u.1*(O 0).1))+5/4*π^2*nn u u := by
  simp [Sl_eq,t3_v,h,n00,nnc (O 0) u,VfO.1,Vfc ((O 0).1*(O 0).1) (u.1*u.1),mul_comm (O 0).1 u.1]; /-> ⊢ Vf (↑u * ↑u) (↑(O 0) * ↑(O 0)) * π + Vf (↑u * ↑u) (↑(O 0) * ↑(O 0)) * π + 5 / 8 * π ^ 2 * (nn u) u - Vf (↑u * ↑(O 0)) (↑u * ↑(O 0)) * π - (Vf (↑u * ↑(O 0)) (↑u * ↑(O 0)) * π - (Vf (↑u * ↑u) (↑(O 0) * ↑(O 0)) * π + 5 / 8 * π ^ 2 * (nn u) u + Vf (↑u * ↑u) (↑(O 0) * ↑(O 0)) * π)) = … -/ ring
lemma n10 : nn (O 1) (O 0) = 0 := by rw [nnc,n01]
def P0 := (2:ℝ) • Sl (O 1)
def vv : M3 →ₗ[ℝ] M3 →ₗ[ℝ] ℝ := VT-(5965/5832:ℝ) • nn
lemma vv_eq (f g) : vv f g = VT f g-5965/5832*nn f g := rfl
lemma vvc (f g) : vv f g = vv g f := by rw [vv_eq,vv_eq,VTc,n3c]
lemma P0n : nn P0 P0 = 64*π^3 := by simp [P0,Sl_n n10,n11]; /-> ⊢ 2 * (2 * (2 * π ^ 2 * (8 * π))) = 64 * π ^ 3 -/ ring
lemma P0v : vv P0 P0 = 0 := by rw [vv_eq,P0n]; simp [P0,Sl_v n10,n11,VfO.2.1,VfO.2.2]; /-> ⊢ 2 * (2 * (2 * π * (2 * (17 / 81 * 8 * π ^ 2) - 16 / 729 * 8 * π ^ 2) + 5 / 4 * π ^ 2 * (8 * π))) - 5965 / 5832 * (64 * π ^ 3) = 0 -/ ring
lemma P0q (f) : qq f P0 = 0 := by simp [P0,O1,Sl_q (s2E _)]
lemma P0a : As P0.1 := fun x => by simp [P0,Sl_as _ x]
lemma Ppn (v) : nn (Sl (pp v)) P0 = 0 := by simp [P0,Sl_n (npO _ _),npO]
lemma Ppv (v) : vv (Sl (pp v)) P0 = 0 := by
  have o {f : E3 → ℝ} (h : ∀ x, f (-x) = -f x) : ∫ x, f x = 0 := by
    have : (volume : Measure E3).IsNegInvariant := Measure.pi.isNegInvariant _
    have := integral_neg_eq_self f volume; simp only [h, integral_neg] at this; /-> this : -∫ (a : E3), f a = ∫ (a : E3), f a -/ linarith
  rw [vv_eq, Ppn, ← (hVT _ _).2, o]; /-> ⊢ 0 - 5965 / 5832 * 0 = 0 -/ simp
  --> ⊢ ∀ (x : E3), (‖(-x) 0 - (-x) 1‖⁻¹ + ‖(-x) 0 - (-x) 2‖⁻¹ + ‖(-x) 1 - (-x) 2‖⁻¹) * (↑(Sl (pp v)) (-x) * ↑P0 (-x)) = -((‖x 0 - x 1‖⁻¹ + ‖x 0 - x 2‖⁻¹ + ‖x 1 - x 2‖⁻¹) * (↑(Sl (pp v)) x * ↑P0 x))
  intro x; simp only [Pi.neg_apply, neg_sub_neg]; simp [P0,Sl_eq,t3,pp_eq,O_eq,ob,norm_sub_rev]; /-> x : E3  ⊢ (long) -/ ring
lemma Ppp (v) : 109/100*nn (Sl (pp v)) (Sl (pp v)) ≤ VT (Sl (pp v)) (Sl (pp v)) := by
  rw [Sl_n (npO _ _), Sl_v (npO _ _), Jp, Kp, npp]; /-> ⊢ 109 / 100 * (2 * π ^ 2 * (32 * π * ‖v‖ ^ 2)) ≤ 2 * π * (2 * (59 / 243 * 32 * π ^ 2 * ‖v‖ ^ 2) - 112 / 6561 * 32 * π ^ 2 * ‖v‖ ^ 2) + 5 / 4 * π ^ 2 * (32 * π * ‖v‖ ^ 2) -/ linarith [show 0 ≤ π^3*‖v‖^2 by positivity]
lemma As.sw {f : M3} (h : As f.1) (a b c) : nn f (t3 a b c) = -nn f (t3 b a c) := by
  rw [nn_eq, nn_eq, ip, ip, ← integral_neg, ← (volume_measurePreserving_piCongrLeft (fun _ : Fin 3 => Space) (Equiv.swap 0 1)).symm.integral_comp']
  --> ⊢ ∫ (x : Fin 3 → Space), ↑f ((MeasurableEquiv.piCongrLeft (fun x => Space) (Equiv.swap 0 1)).symm x) * ↑(t3 a b c) ((MeasurableEquiv.piCongrLeft (fun x => Space) (Equiv.swap 0 1)).symm x) = ∫ (a_1 : E3), -(↑f a_1 * ↑(t3 b a c) a_1)
  congr 1; ext x; change f.1 (x ∘ Equiv.swap 0 1)*(t3 a b c).1 (x ∘ Equiv.swap 0 1) = _
  --> x : Fin 3 → Space
  --> ⊢ ↑f (x ∘ ⇑(Equiv.swap 0 1)) * ↑(t3 a b c) (x ∘ ⇑(Equiv.swap 0 1)) = -(↑f x * ↑(t3 b a c) x)
  rw [h x]; /-> ⊢ -↑f x * ↑(t3 a b c) (x ∘ ⇑(Equiv.swap 0 1)) = -(↑f x * ↑(t3 b a c) x) -/ simp [t3, mul_comm]
def Gd (f : M3) := nn f f ≤ 72/5*qq f f
lemma Gd.q {f} (h : Gd f) : 0 ≤ qq f f := by unfold Gd at h; /-> h : (nn f) f ≤ 72 / 5 * (qq f) f -/ linarith [n30 f]
lemma Gd.w {f} (h : Gd f) (d : Ds i j k) : C3 i f f+C3 j f f+4*V3 i j d.1 f f ≤ 171*qq f f ∧ V3 i j d.1 f f ≤ 50*qq f f := by
  have q := qq_eq f f; rw [d.sum] at q
  --> q : (qq f) f = 1 / 2 * ((K3 i) f) f - ((C3 i) f) f + (1 / 2 * ((K3 j) f) f - ((C3 j) f) f) + (1 / 2 * ((K3 k) f) f - ((C3 k) f) f) + 9 / 8 * (nn f) f
  have e : V3 j i d.1.symm f f = V3 i j d.1 f f := by simp [V3,pot_eq,norm_sub_rev]
  have z : 0 ≤ K3 k f f := by rw [K3,kin_eq]; /-> ⊢ 0 ≤ ∑ k_1, ip (D (Pi.single k (ee k_1)) ↑f) (D (Pi.single k (ee k_1)) ↑f) -/ exact Finset.sum_nonneg fun _ _ => ip0 _
  have := h.q; unfold Gd at h
  --> h : (nn f) f ≤ 72 / 5 * (qq f) f;  this : 0 ≤ (qq f) f
  constructor <;> linarith [C3_le i f, C3_le j f, C3_le k f, V3_le i j d.1 f, V3_le j i d.1.symm f]
lemma dec (g : M3) (a : As g.1) : ∃ (c : ℝ) (v : Space) (f : M3), g = c • P0+Sl (pp v)+f ∧ As f.1 ∧ nn f P0 = 0 ∧ nn f (Sl (pp v)) = 0 ∧ Gd f := by
  let c := nn g P0/(64*π^3)
  let v : Space := .toLp 2 fun k => nn g (Sl (pp (ee k)))/(64*π^3)
  obtain ⟨f,e⟩ : ∃ f, f = g-c • P0-Sl (pp v) := ⟨_,rfl⟩
  have A : As f.1 := fun x => by simp [e,a x,P0a x,Sl_as _ x]; /-> x : Fin 3 → Space  ⊢ -↑g x + c * ↑P0 x + ↑(Sl (pp v)) x = ↑(Sl (pp v)) x - (↑g x - c * ↑P0 x) -/ ring
  have B : nn f P0 = 0 := by simp [e,Ppn,P0n,c]
  have C k : nn f (Sl (pp (ee k))) = 0 := by simp [e,n3c P0,Ppn,Sl_n (npO _ _),npp2,v]; field_simp; /-> ⊢ (nn g) (Sl (pp (ee k))) * (64 - 2 * 32) = 64 * 0 -/ ring
  refine ⟨c,v,f,by rw [e]; abel,A,B,by rw [vsum v]; simp [C],?_⟩
  --> ⊢ Gd f
  have s (r t : ℝ) a b c : t3 a (r • b) (t • c) = (r*t) • t3 a b c := by ext; simp [t3]; /-> x✝ : E3  ⊢ ↑a (x✝ 0) * (r * ↑b (x✝ 1)) * (t * ↑c (x✝ 2)) = r * t * (↑a (x✝ 0) * ↑b (x✝ 1) * ↑c (x✝ 2)) -/ ring
  have z u : nn f (t3 (ev 0) (ev 0) u) = 0 := by linarith [A.sw (ev 0) (ev 0) u]
  have y i : nn f (t3 (ev i) (ev 0) (ev 0)) = 0 := by
    have : nn f (Sl (ev i)) = 0 := by
      simp [P0] at B; /-> B : (nn f) (Sl (O 1)) = 0 -/ fin_cases i <;> simp [ev,B,C,show Sl (O 0) = 0 from sub_self _]
    rw [Sl_eq, map_sub, A.sw (O 0)] at this
    --> this : (nn f) (t3 (ev i) (O 0) (O 0)) - -(nn f) (t3 (ev i) (O 0) (O 0)) = 0
    rw [show ev 0 = (√π)⁻¹ • O 0 from rfl, s, map_smul, show nn f (t3 (ev i) (O 0) (O 0)) = 0 by linarith, smul_zero]
  have x i : nn f (t3 (ev 0) (ev i) (ev 0)) = 0 := by rw [A.sw,y,neg_zero]
  have := gap3 f; simp [x,y,z] at this; unfold Gd; /-> this : 5 / 72 * (nn f) f ≤ (qq f) f  ⊢ (nn f) f ≤ 72 / 5 * (qq f) f -/ linarith
def JF (f : M3) := qq f f+2*vv f P0
lemma qdec (c : ℝ) (v f g) : qq g (c • P0+Sl (pp v)+f) = qq g f := by simp [P0q,Sl_q (pE _ _)]
lemma lower {e t : ℝ} (h : ∀ f : M3, As f.1 → e*(64*π^3) ≤ JF f) (t0 : 0 ≤ t) (t1 : t < 1/3000) (g : M3) (a : As g.1) :
    (5965/5832*t+t^2*(e/(1-3000*t)))*nn g g ≤ qq g g+t*VT g g := by
  obtain ⟨c,v,f,E,A,B,C,G⟩ := dec g a
  --> c : ℝ;  v : Space;  f : ↥M3;  E : g = c • P0 + Sl (pp v) + f;  A : As ↑f;  B : (nn f) P0 = 0
  --> C : (nn f) (Sl (pp v)) = 0;  G : Gd f
  have e0 : e ≤ 0 := nonpos_of_mul_nonpos_left (by simpa [JF] using h 0 (by simp [As])) (by positivity : 0 < 64*π^3)
  have q : qq g g = qq f f := by rw [E,qdec,qqc,qdec]
  have p1 := Ppn v; have p2 := Ppv v; have p3 := Ppp v; generalize Sl (pp v) = p at *
  --> p : ↥M3;  E : g = c • P0 + p + f;  C : (nn f) p = 0;  p1 : (nn p) P0 = 0;  p2 : (vv p) P0 = 0
  --> p3 : 109 / 100 * (nn p) p ≤ (VT p) p
  have n : c^2*(64*π^3) ≤ nn g g := by
    simp [E,P0n,n3c P0 p,n3c P0 f,n3c p f,p1,B,C]; /-> ⊢ c ^ 2 * (64 * π ^ 3) ≤ c * (c * (64 * π ^ 3)) + (nn p) p + (nn f) f -/ linarith [n30 p,n30 f]
  have V : 2*c*vv f P0-3000*qq f f ≤ vv g g := by
    have := VT0 (p+(20:ℝ) • f); simp [VTc p f] at this
    --> this : 0 ≤ (VT p) p + 20 * (VT f) p + 20 * ((VT f) p + 20 * (VT f) f)
    have z : VT f f ≤ 50*qq f f+50*qq f f+50*qq f f := add_le_add (add_le_add (G.w d012).2 (G.w d021).2) (G.w d120).2
    simp only [E,map_add,map_smul,LinearMap.add_apply,LinearMap.smul_apply,smul_eq_mul,P0v,vvc P0 p,vvc P0 f,vvc p f,p2,vv_eq p p,vv_eq f p,vv_eq f f,C]
    --> ⊢ 2 * c * (vv f) P0 - 3000 * (qq f) f ≤ c * (c * 0 + 0 + (vv f) P0) + (c * 0 + ((VT p) p - 5965 / 5832 * (nn p) p) + ((VT f) p - 5965 / 5832 * 0)) + (c * (vv f) P0 + ((VT f) p - 5965 / 5832 * 0) + ((VT f) f - 5965 / 5832 * (nn f) f))
    have := G.q; unfold Gd at G; /-> G : (nn f) f ≤ 72 / 5 * (qq f) f;  this : 0 ≤ (qq f) f -/ linarith [n30 p]
  have s : 0 < 1-3000*t := by linarith
  have m : t^2*(e/(1-3000*t))*(c^2*(64*π^3)) ≤ (1-3000*t)*qq f f+2*t*c*vv f P0 := by
    generalize 1-3000*t = r at *
    --> r : ℝ;  s : 0 < r  ⊢ t ^ 2 * (e / r) * (c ^ 2 * (64 * π ^ 3)) ≤ r * (qq f) f + 2 * t * c * (vv f) P0
    have := mul_nonneg s.le G.q
    --> this : 0 ≤ r * (qq f) f
    by_cases a : t = 0; /-> a : t = 0 -/ simpa [a]
    --> a : ¬t = 0
    by_cases b : c = 0; /-> b : c = 0 -/ simpa [b]
    --> b : ¬c = 0
    have := mul_le_mul_of_nonneg_left (h ((r/(t*c)) • f) fun x => by simp [A x]) (by positivity : 0 ≤ t^2*c^2/r)
    --> this : t ^ 2 * c ^ 2 / r * (e * (64 * π ^ 3)) ≤ t ^ 2 * c ^ 2 / r * JF ((r / (t * c)) • f)
    refine le_trans (le_of_eq (by ring)) (this.trans_eq ?_); simp [JF]; /-> ⊢ t ^ 2 * c ^ 2 / r * (r / (t * c) * (r / (t * c) * (qq f) f) + 2 * (r / (t * c) * (vv f) P0)) = … -/ field_simp
  have := mul_le_mul_of_nonpos_left n (mul_nonpos_of_nonneg_of_nonpos (sq_nonneg t) (div_nonpos_of_nonpos_of_nonneg e0 s.le))
  --> this : t ^ 2 * (e / (1 - 3000 * t)) * (nn g) g ≤ t ^ 2 * (e / (1 - 3000 * t)) * (c ^ 2 * (64 * π ^ 3))
  have W := mul_le_mul_of_nonneg_left V t0; rw [vv_eq g g] at W; /-> W : t * (2 * c * (vv f) P0 - 3000 * (qq f) f) ≤ t * ((VT g) g - 5965 / 5832 * (nn g) g) -/ linarith
lemma quant (L : ℝ) (h : ∀ f : M3, As f.1 → L ≤ JF f/(64*π^3)) : L ≤ quantity ∧ ∀ f : M3, As f.1 → quantity ≤ JF f/(64*π^3) := by
  have N : 0 < 64*π^3 := by positivity
  obtain ⟨e,l,g⟩ := Real.exists_isGLB (s := (fun f => JF f/(64*π^3)) '' {f : M3 | As f.1}) ⟨_,P0,P0a,rfl⟩ ⟨L, Set.forall_mem_image.2 h⟩
  --> e : ℝ;  l : e ∈ lowerBounds ((fun f => JF f / (64 * π ^ 3)) '' {f | As ↑f})
  --> g : e ∈ upperBounds (lowerBounds ((fun f => JF f / (64 * π ^ 3)) '' {f | As ↑f}))
  suffices quantity = e from this ▸ ⟨g (Set.forall_mem_image.2 h), fun f a => l ⟨f,a,rfl⟩⟩
  have E t a b := E_char t _ (lower (e := e) (fun f a => (le_div_iff₀ N).1 (l ⟨f,a,rfl⟩)) a b)
  --> E : ∀ (t : ℝ), 0 ≤ t → t < 1 / 3000 → ∀ (f : ↥M3), As ↑f → 0 < (nn f) f → 5965 / 5832 * t + t ^ 2 * (e / (1 - 3000 * t)) ≤ scaledEnergy t + 9 / 8 ∧ (scaledEnergy t + 9 / 8) * (nn f) f ≤ (qq f) f + t * (VT f) f
  have E0 : scaledEnergy 0 = -9/8 := by
    obtain ⟨a,b⟩ := E 0 le_rfl (by norm_num) P0 P0a (by rwa [P0n])
    --> a : 5965 / 5832 * 0 + 0 ^ 2 * (e / (1 - 3000 * 0)) ≤ scaledEnergy 0 + 9 / 8
    --> b : (scaledEnergy 0 + 9 / 8) * (nn P0) P0 ≤ (qq P0) P0 + 0 * (VT P0) P0
    rw [P0q,P0n] at b; /-> b : (scaledEnergy 0 + 9 / 8) * (64 * π ^ 3) ≤ 0 + 0 * (VT P0) P0 -/ nlinarith
  have T : Tendsto (fun t => (scaledEnergy t+9/8-5965/5832*t)/t^2) (𝓝[>] 0) (𝓝 e) := by
    have I : Set.Ioo (0:ℝ) (1/3000) ∈ 𝓝[>] 0 := Ioo_mem_nhdsGT (by norm_num)
    refine tendsto_order.2 ⟨fun a h => ?_, fun a h => ?_⟩
    --> a : ℝ;  h : a < e  ⊢ ∀ᶠ (b : ℝ) in 𝓝[>] 0, a < (scaledEnergy b + 9 / 8 - 5965 / 5832 * b) / b ^ 2
    · filter_upwards [I, nhdsWithin_le_nhds (continuousAt_const.eventually_lt (f := fun _ => a) (x₀ := 0) (g := fun t : ℝ => e/(1-3000*t)) (by fun_prop (disch := simp)) (by simpa))] with t ⟨p,q⟩ k
      --> t : ℝ;  p : 0 < t;  q : t < 1 / 3000;  k : a < e / (1 - 3000 * t)
      --> ⊢ a < (scaledEnergy t + 9 / 8 - 5965 / 5832 * t) / t ^ 2
      refine k.trans_le ((le_div_iff₀ (by positivity)).2 ?_); /-> ⊢ e / (1 - 3000 * t) * t ^ 2 ≤ scaledEnergy t + 9 / 8 - 5965 / 5832 * t -/ linarith [(E t p.le q P0 P0a (by rwa [P0n])).1]
    --> a : ℝ;  h : a > e  ⊢ ∀ᶠ (b : ℝ) in 𝓝[>] 0, (scaledEnergy b + 9 / 8 - 5965 / 5832 * b) / b ^ 2 < a
    · obtain ⟨_,⟨f,A,rfl⟩,-,k⟩ := IsGLB.exists_between ⟨l,g⟩ h
      --> f : ↥M3;  A : f ∈ {f | As ↑f};  k : (fun f => JF f / (64 * π ^ 3)) f < a
      let n (t : ℝ) := 64*π^3+2*t*nn f P0+t^2*nn f f
      filter_upwards [I, nhdsWithin_le_nhds (ContinuousAt.eventually_lt (f := fun t => JF f+t*vv f f) (x₀ := 0) (g := fun t => a*n t) (by fun_prop) (by fun_prop) (by simpa [n] using (div_lt_iff₀ N).1 k)),
        nhdsWithin_le_nhds (continuousAt_const.eventually_lt (f := fun _ => 0) (x₀ := 0) (g := n) (by fun_prop) (by simpa [n] using N))] with t ⟨p,q⟩ (k : _ < _) (z : 0 < n t)
      --> t : ℝ;  p : 0 < t;  q : t < 1 / 3000;  k : JF f + t * (vv f) f < a * n t;  z : 0 < n t
      --> ⊢ (scaledEnergy t + 9 / 8 - 5965 / 5832 * t) / t ^ 2 < a
      have m : nn (P0+t • f) (P0+t • f) = n t := by simp [P0n,n3c P0 f,n]; /-> ⊢ 64 * π ^ 3 + t * (nn f) P0 + t * ((nn f) P0 + t * (nn f) f) = 64 * π ^ 3 + 2 * t * (nn f) P0 + t ^ 2 * (nn f) f -/ ring
      have b := (E t p.le q (P0+t • f) (fun x => by simp [P0a x,A x]; ring) (by rwa [m])).2
      --> b : (scaledEnergy t + 9 / 8) * (nn (P0 + t • f)) (P0 + t • f) ≤ (qq (P0 + t • f)) (P0 + t • f) + t * (VT (P0 + t • f)) (P0 + t • f)
      have c : qq (P0+t • f) (P0+t • f)+t*vv (P0+t • f) (P0+t • f) = t^2*(JF f+t*vv f f) := by simp [P0q,qqc P0 f,P0v,vvc P0 f,JF]; /-> ⊢ t * (t * (qq f) f) + t * (t * (vv f) P0 + t * ((vv f) P0 + t * (vv f) f)) = t ^ 2 * ((qq f) f + 2 * (vv f) P0 + t * (vv f) f) -/ ring
      rw [vv_eq] at c; rw [m] at b c
      --> b : (scaledEnergy t + 9 / 8) * n t ≤ (qq (P0 + t • f)) (P0 + t • f) + t * (VT (P0 + t • f)) (P0 + t • f)
      --> c : (qq (P0 + t • f)) (P0 + t • f) + t * ((VT (P0 + t • f)) (P0 + t • f) - 5965 / 5832 * n t) = t ^ 2 * (JF f + t * (vv f) f)
      rw [div_lt_iff₀ (by positivity)]; refine lt_of_mul_lt_mul_right ?_ z.le
      --> ⊢ (scaledEnergy t + 9 / 8 - 5965 / 5832 * t) * n t < a * t ^ 2 * n t
      linarith [mul_lt_mul_of_pos_left k (pow_pos p 2)]
  have S : Tendsto (fun t : ℝ => 2*t) (𝓝[>] 0) (𝓝[>] 0) := tendsto_nhdsWithin_iff.2 ⟨(Continuous.tendsto' (by fun_prop) 0 0 (by simp)).mono_left nhdsWithin_le_nhds, eventually_nhdsWithin_of_forall (by simp)⟩
  refine ((((T.comp S).const_mul 2).sub T).congr fun t => ?_).liminf_eq.trans (by ring)
  --> t : ℝ
  --> ⊢ 2 * ((fun t => (scaledEnergy t + 9 / 8 - 5965 / 5832 * t) / t ^ 2) ∘ fun t => 2 * t) t - (scaledEnergy t + 9 / 8 - 5965 / 5832 * t) / t ^ 2 = (scaledEnergy (2 * t) - 2 * scaledEnergy t + scaledEnergy 0) / (2 * t ^ 2)
  simp only [comp,E0]; /-> ⊢ 2 * ((scaledEnergy (2 * t) + 9 / 8 - 5965 / 5832 * (2 * t)) / (2 * t) ^ 2) - … = (… + -9 / 8) / (2 * t ^ 2) -/ ring
structure Pf where
  f : ℕ → E2 → ℝ
  t : ∀ w, Dc 1 (f w)
  s : ∀ w, Sy (sg w) (f w)
def tu (h : Ds i j k) (F : Pf) (w c : ℕ) : D1 := ⟨_,h.t (F.t w) (O c)⟩
def Asm (F : Pf) := (2:ℝ) • tu d012 F 2 0+tu d021 F 1 0+tu d021 F 2 0-tu d120 F 1 0-tu d120 F 2 0+tu d120 F 0 1-tu d021 F 0 1
lemma tu_d (h : Ds i j k) (F G w c v d) : n1 (tu h F w c) (tu h G v d) = ip (F.f w) (G.f v)*nn (O c) (O d) :=
  (h.prod (.of (T.ii (F.t w) (G.t v))) (hn1 _ _)).eq (.of_forall fun x => by simp only [tu]; /-> ⊢ F.f w (x i, x j) * ↑(O c) (x k) * (G.f v (x i, x j) * ↑(O d) (x k)) = F.f w (x i, x j) * G.f v (x i, x j) * (↑(O c) (x k) * ↑(O d) (x k)) -/ ring)
lemma tu_x (h : Ds i j k) (g : Ds i k j) (F G w c v d) : n1 (tu h F w c) (tu g G v d) = ip (Pr (F.f w) (O d).1) (Pr (G.f v) (O c).1) := by
  refine (h.fub (fun x y z => F.f w (x,y)*(O c).1 z*(G.f v (x,z)*(O d).1 y)) (i11 (tu h F w c) (tu g G v d))).trans (intU fun x _ => ?_)
  --> x : Space;  x✝ : U x
  --> ⊢ ∫ (y : Space) (z : Space), F.f w (x, y) * ↑(O c) z * (G.f v (x, z) * ↑(O d) y) = Pr (F.f w) (↑(O d)) x * Pr (G.f v) (↑(O c)) x
  rw [Pr, Pr, ← integral_mul_const]; simp only [← integral_const_mul]; congr! 4; /-> ⊢ F.f w (x, x✝¹) * ↑(O c) x✝ * (G.f v (x, x✝) * ↑(O d) x✝¹) = F.f w (x, x✝¹) * ↑(O d) x✝¹ * (G.f v (x, x✝) * ↑(O c) x✝) -/ ring
lemma tu_s (h : Ds i j k) (F w c) : tu h F w c = sg w • tu (⟨h.1.symm,h.2.2,h.2.1⟩ : Ds j i k) F w c := by
  ext x; /-> x : E3  ⊢ ↑(tu h F w c) x = ↑(sg w • tu ⋯ F w c) x -/ simp [tu, F.s w (x j) (x i), mul_assoc]
lemma Asm_in (F G : Pf) : n1 (Asm F) (Asm G) = let X w c v d := ip (Pr (F.f w) (O c).1) (Pr (G.f v) (O d).1)
    2*(π*(8*ip (F.f 0) (G.f 0)+ip (F.f 1) (G.f 1)+3*ip (F.f 2) (G.f 2))-X 1 0 1 0+3*(X 1 0 2 0+X 2 0 1 0)+3*X 2 0 2 0+(X 1 1 0 0+X 0 0 1 1)-3*(X 2 1 0 0+X 0 0 2 1)-X 0 1 0 1) := by
  have o w v (h : sg w*sg v = -1) : ip (F.f w) (G.f v) = 0 := by
    have : -ip (F.f w) (G.f v) = ip (F.f w) (G.f v) := by
      refine .trans ?_ (integral_prod_swap _); rw [ip, ← integral_neg]; congr 1; ext ⟨x,y⟩
      --> x y : Space  ⊢ -(F.f w (x, y) * G.f v (x, y)) = F.f w (x, y).swap * G.f v (x, y).swap
      simp only [Prod.swap, F.s w x y, G.s v x y]; rw [mul_mul_mul_comm,h]; /-> ⊢ -(F.f w (x, y) * G.f v (x, y)) = -1 * (F.f w (x, y) * G.f v (x, y)) -/ simp
    linarith
  have a w c v d : n1 (tu d012 F w c) (tu d120 G v d) = sg w*ip (Pr (F.f w) (O d).1) (Pr (G.f v) (O c).1) := by rw [tu_s d012, map_smul, LinearMap.smul_apply, tu_x]; /-> ⊢ sg w • ip (Pr (F.f w) ↑(O d)) (Pr (G.f v) ↑(O c)) = sg w * ip (Pr (F.f w) ↑(O d)) (Pr (G.f v) ↑(O c)) -/ rfl
  have b w c v d : n1 (tu d120 F w c) (tu d012 G v d) = sg v*ip (Pr (F.f w) (O d).1) (Pr (G.f v) (O c).1) := by rw [tu_s d012, map_smul, tu_x]; /-> ⊢ sg v • ip (Pr (F.f w) ↑(O d)) (Pr (G.f v) ↑(O c)) = sg v * ip (Pr (F.f w) ↑(O d)) (Pr (G.f v) ↑(O c)) -/ rfl
  have c {i j k} (h : Ds i j k) (g : Ds k j i) w c v d : n1 (tu h F w c) (tu g G v d) = sg v*(sg w*ip (Pr (F.f w) (O d).1) (Pr (G.f v) (O c).1)) := by
    rw [tu_s h, tu_s g, map_smul, map_smul, LinearMap.smul_apply, tu_x]; /-> ⊢ sg v • sg w • … = sg v * (sg w * ip (Pr (F.f w) ↑(O d)) (Pr (G.f v) ↑(O c))) -/ rfl
  simp only [Asm,map_add,map_sub,map_smul,LinearMap.add_apply,LinearMap.sub_apply,LinearMap.smul_apply,smul_eq_mul,a,b,c d021 d120,c d120 d021,tu_x d012 d021,tu_x d021 d012,tu_d,n00,n01,n10,n11,o 1 2 (by simp [sg]),o 2 1 (by simp [sg])]
  norm_num [sg]; ring
def pF : Pf := ⟨FF, fun w => T.up (tF w), fun w x y => by simp only [FF,Ar_sy w _ x y,ss]; /-> ⊢ (‖y‖ + ‖x‖) * (sg w * ↑(Ar w (X0 w)) (x, y)) = sg w * ((‖x‖ + ‖y‖) * ↑(Ar w (X0 w)) (x, y)) -/ ring⟩
def pW (N : ℕ → DD E2) (s : ∀ w, Sy (sg w) (N w).1) : Pf := ⟨fun w => WN (N w), fun _ => tWN _, fun w x y => by simp only [WN,s w x y,Wt,ss,uu,norm_sub_rev y]; /-> ⊢ (‖y‖ + ‖x‖) ^ 2 / (‖y‖ * ‖x‖ * ‖x - y‖) * (sg w * ↑(N w) (x, y)) = sg w * ((‖x‖ + ‖y‖) ^ 2 / (‖x‖ * ‖y‖ * ‖x - y‖) * ↑(N w) (x, y)) -/ ring⟩
lemma src_sy (w) : Sy (sg w) (src w).1 := fun x y => by
  --> ⊢ ↑(src w) (y, x) = sg w * ↑(src w) (x, y)
  have a : ss (y,x) = ss (x,y) := add_comm _ _
  have b : xi (y,x) = xi (x,y) := by simp [xi,a,uu,norm_sub_rev]
  have c : ta (y,x) = -ta (x,y) := by simp [ta,a]; ring
  have d : sb w 1 = -sb w 0 := by simp [sb]; /-> ⊢ (1 - nu w) / 2 = -((nu w - 1) / 2) -/ ring
  have e : sg w = 1 ∨ sg w = -1 := neg_one_pow_eq_or _ _
  rcases e with e|e <;> simp [src,Finset.sum_range_succ,bS,mn,a,b,c,d,sc,sk,sn,e] <;> ring
lemma Sy.add {s} {f g : DD E2} (a : Sy s f.1) (b : Sy s g.1) : Sy s (f+g).1 := fun x y => by simp [a x y,b x y,mul_add]
def pN := pW (fun w => Ar w (XN w)) fun w => Ar_sy w _
def pS := pW src src_sy
def pR := pW res fun w => (Ar_sy w _).add (src_sy w)
def pY := pW (fun w => res w+src w) fun w => ((Ar_sy w _).add (src_sy w)).add (src_sy w)
lemma Asm_R : Asm pR = Asm pN+Asm pS := by ext; simp [Asm,tu,pR,pN,pS,pW,WN,res]; /-> x✝ : E3  ⊢ (long) -/ ring
lemma Asm_Y : Asm pY = Asm pR+Asm pS := by ext; simp [Asm,tu,pR,pY,pS,pW,WN]; ring
def fF (w : ℕ) : DD E2 := ⟨_,tF w⟩
def Phi := (2:ℝ) • tt d012 (fF 2) (O 0)+tt d021 (fF 1) (O 0)+tt d021 (fF 2) (O 0)-tt d120 (fF 1) (O 0)-tt d120 (fF 2) (O 0)+tt d120 (fF 0) (O 1)-tt d021 (fF 0) (O 1)
lemma Phi_as : As Phi.1 := fun x => by
  --> ⊢ ↑Phi (x ∘ ⇑(Equiv.swap 0 1)) = -↑Phi x
  have : FF 2 (x 1,x 0) = _*FF 2 _ := pF.s 2 (x 0) (x 1)
  --> this : FF 2 (x 1, x 0) = sg 2 * FF 2 (x 0, x 1)
  simp [Phi,tt,fF,this,sg]; ring
lemma Phi_q (s : ∀ w < 3, Sp w (XN w)) (f) : qq f Phi = n1 (inc f) (Asm pN) := by
  have H {i j k} (h : Ds i j k) w c (a : w < 3) (b : c < 2) (e : en w = nu c^2/2-9/8) : qq f (tt h (fF w) (O c)) = n1 (inc f) (tu h pN w c) :=
    (tt_q h (fF w) _ (H2_ae a (s w a)) (HO b) f).trans (intU fun x _ => by simp only [inc,tu,pN,pW,WN,fF,e]; /-> i j k : Fin 3;  h : Ds i j k;  w c : ℕ;  a : w < 3;  b : c < 2;  e : en w = nu c ^ 2 / 2 - 9 / 8;  x : E3;  x✝ : U x  ⊢ ↑f x * (((nu c ^ 2 / 2 - 9 / 8) * FF w (x i, x j) + Wt (x i, x j) * ↑(Ar w (XN w)) (x i, x j) + (-nu c ^ 2 / 2 + 9 / 8) * FF w (x i, x j)) * ↑(O c) (x k)) = ↑f x * (Wt (x i, x j) * ↑(Ar w (XN w)) (x i, x j) * ↑(O c) (x k)) -/ ring)
  simp only [Phi,Asm,map_add,map_sub,map_smul]
  rw [H,H,H,H,H,H,H] <;> norm_num [en,nu]
lemma P0_s (f) : vv f P0 = n1 (inc f) (Asm pS) := by
  refine (((hVT f P0).sub ((hn3 f P0).cm (5965/5832))).eq (aeU.mono fun x u => ?_)).symm
  --> x : E3;  u : U x
  --> ⊢ ↑(inc f) x * ↑(Asm pS) x = (‖x 0 - x 1‖⁻¹ + ‖x 0 - x 2‖⁻¹ + ‖x 1 - x 2‖⁻¹) * (↑f x * ↑P0 x) - 5965 / 5832 * (↑f x * ↑P0 x)
  have e w i j (h : i ≠ j) := src_eq w (x := (x i,x j)) ((mij h).u u)
  --> e : ∀ (w : ℕ) (i j : Fin 3), i ≠ j → Wt (x i, x j) * ↑(src w) (x i, x j) = ((uu (x i, x j))⁻¹ - jv w) * psi w (x i, x j)
  simp only [Asm,tu,pS,pW,WN,Submodule.coe_add,Submodule.coe_sub,Submodule.coe_smul,Pi.add_apply,Pi.sub_apply,Pi.smul_apply,e _ 0 1 (by decide),e _ 0 2 (by decide),e _ 1 2 (by decide)]
  simp [inc,P0,Sl_eq,t3,psi,O_eq,uu,jv,nu,sg]; ring
lemma tu_le (h : Ds i j k) {f} (G : Gd f) (w c) : |n1 (inc f) (tu h pR w c)| ≤ qq f f/16+684*(BW 0 (res w) (res w)*nn (O c) (O c)) := by
  have A : HI (X := E3) _ (C3 i f f+C3 j f f+4*V3 i j h.1 f f) := ((hpot _ f f).add (hpot _ f f)).add ((hpot _ f f).cm 4)
  have B := h.prod (a := BW 0 (res w) (res w)) (hpot _ (res w) (res w)) (hn1 (O c) (O c))
  --> B : HI (fun x => Wt (x i, x j) * ss (x i, x j) ^ 0 * (↑(res w) (x i, x j) * ↑(res w) (x i, x j)) * (↑(O c) (x k) * ↑(O c) (x k))) (((BW 0) (res w)) (res w) * (nn (O c)) (O c)) volume
  have := (HI.of (i11 (inc f) (tu h pR w c)).abs).le ((A.cm (1/2736)).add (B.cm 684)) (aeU.mono fun x u => by
    --> x : E3;  u : U x
    --> ⊢ |↑(inc f) x * ↑(tu h pR w c) x| ≤ 1 / 2736 * (‖x i‖⁻¹ * (↑f x * ↑f x) + ‖x j‖⁻¹ * (↑f x * ↑f x) + 4 * (‖x i - x j‖⁻¹ * (↑f x * ↑f x))) + 684 * (Wt (x i, x j) * ss (x i, x j) ^ 0 * (↑(res w) (x i, x j) * ↑(res w) (x i, x j)) * (↑(O c) (x k) * ↑(O c) (x k)))
    obtain ⟨a,b,d,e⟩ := U.ps (x := (x i,x j)) ((mij h.1).u u)
    --> a : 0 < ‖(x i, x j).1‖;  b : 0 < ‖(x i, x j).2‖;  d : 0 < uu (x i, x j);  e : 0 < ss (x i, x j)
    have p : 0 < Wt (x i,x j) := by unfold Wt; /-> ⊢ 0 < ss (x i, x j) ^ 2 / (‖(x i, x j).1‖ * ‖(x i, x j).2‖ * uu (x i, x j)) -/ positivity
    have q : Wt (x i,x j) ≤ ‖x i‖⁻¹+‖x j‖⁻¹+4*‖x i-x j‖⁻¹ := by
      simp only [Wt,ss,uu] at a b d ⊢; field_simp
      --> a : 0 < ‖x i‖;  b : 0 < ‖x j‖;  d : 0 < ‖x i - x j‖
      --> ⊢ (‖x i‖ + ‖x j‖) ^ 2 ≤ ‖x i - x j‖ * (‖x j‖ + ‖x i‖) + ‖x i‖ * ‖x j‖ * 4
      have := abs_le.1 (abs_norm_sub_norm_le (x i) (x j)); /-> this : -‖x i - x j‖ ≤ ‖x i‖ - ‖x j‖ ∧ ‖x i‖ - ‖x j‖ ≤ ‖x i - x j‖ -/ nlinarith [norm_sub_le (x i) (x j)]
    have z (t : ℝ) := mul_nonneg p.le (sq_nonneg (f.1 x+t*(res w).1 (x i,x j)*(O c).1 (x k)))
    --> z : ∀ (t : ℝ), 0 ≤ Wt (x i, x j) * (↑f x + t * ↑(res w) (x i, x j) * ↑(O c) (x k)) ^ 2
    have := mul_le_mul_of_nonneg_right q (sq_nonneg (f.1 x))
    --> this : Wt (x i, x j) * ↑f x ^ 2 ≤ (‖x i‖⁻¹ + ‖x j‖⁻¹ + 4 * ‖x i - x j‖⁻¹) * ↑f x ^ 2
    simp only [inc,tu,pR,pW,WN,abs_le]; /-> ⊢ -(… + …) ≤ ↑f x * (Wt (x i, x j) * ↑(res w) (x i, x j) * ↑(O c) (x k)) ∧ ↑f x * (Wt (x i, x j) * ↑(res w) (x i, x j) * ↑(O c) (x k)) ≤ 1 / 2736 * (‖x i‖⁻¹ * (↑f x * ↑f x) + ‖x j‖⁻¹ * (↑f x * ↑f x) + 4 * (‖x i - x j‖⁻¹ * (↑f x * ↑f x))) + 684 * (Wt (x i, x j) * ss (x i, x j) ^ 0 * (↑(res w) (x i, x j) * ↑(res w) (x i, x j)) * (↑(O c) (x k) * ↑(O c) (x k))) -/ constructor <;> linarith [z 1368, z (-1368)])
  --> this : ∫ (x : E3), |↑(inc f) x * ↑(tu h pR w c) x| ≤ 1 / 2736 * (((C3 i) f) f + ((C3 j) f) f + 4 * ((V3 i j ⋯) f) f) + 684 * (((BW 0) (res w)) (res w) * (nn (O c)) (O c))
  exact (abs_integral_le_integral_abs.trans this).trans (by linarith [(G.w h).1])
lemma J_low (s : ∀ w < 3, Sp w (XN w)) (g : M3) (a : As g.1) : JF Phi-2736*π*(8*NN 0 0+NN 1 0+2*NN 2 0) ≤ JF g := by
  obtain ⟨c,v,f,E,A,-,-,G⟩ := dec (g-Phi) fun x => by simp [a x,Phi_as x]; /-> x : Fin 3 → Space  ⊢ -↑g x + ↑Phi x = ↑Phi x - ↑g x -/ ring
  --> c : ℝ;  v : Space;  f : ↥M3;  E : g - Phi = c • P0 + Sl (pp v) + f;  A : As ↑f;  G : Gd f
  have e : JF g = JF Phi+qq f f+2*n1 (inc f) (Asm pR) := by
    rw [Asm_R, map_add, ← Phi_q s, ← P0_s, eq_add_of_sub_eq E, add_assoc _ f, JF, qdec, qqc, qdec]
    --> ⊢ (qq (f + Phi)) (f + Phi) + 2 * (vv (c • P0 + Sl (pp v) + (f + Phi))) P0 = JF Phi + (qq f) f + 2 * ((qq f) Phi + (vv f) P0)
    simp [JF,P0v,Ppv,qqc Phi f]; /-> ⊢ (qq f) f + (qq f) Phi + ((qq f) Phi + (qq Phi) Phi) + 2 * ((vv f) P0 + (vv Phi) P0) = (qq Phi) Phi + 2 * (vv Phi) P0 + (qq f) f + 2 * ((qq f) Phi + (vv f) P0) -/ ring
  have t {i j k} (h : Ds i j k) w c := abs_le.1 (tu_le h G w c)
  --> t : ∀ {i j k : Fin 3} (h : Ds i j k) (w c : ℕ), -((qq f) f / 16 + 684 * (((BW 0) (res w)) (res w) * (nn (O c)) (O c))) ≤ (n1 (inc f)) (tu h pR w c) ∧ (n1 (inc f)) (tu h pR w c) ≤ (qq f) f / 16 + 684 * (((BW 0) (res w)) (res w) * (nn (O c)) (O c))
  have h1 := t d012 2 0; have h2 := t d021 1 0; have h3 := t d021 2 0; have h4 := t d120 1 0; have h5 := t d120 2 0; have h6 := t d120 0 1; have h7 := t d021 0 1
  --> h1 : -((qq f) f / 16 + 684 * (((BW 0) (res 2)) (res 2) * (nn (O 0)) (O 0))) ≤ (n1 (inc f)) (tu d012 pR 2 0) ∧ (n1 (inc f)) (tu d012 pR 2 0) ≤ (qq f) f / 16 + 684 * (((BW 0) (res 2)) (res 2) * (nn (O 0)) (O 0))
  --> h2 : -((qq f) f / 16 + 684 * (((BW 0) (res 1)) (res 1) * (nn (O 0)) (O 0))) ≤ (n1 (inc f)) (tu d021 pR 1 0) ∧ (n1 (inc f)) (tu d021 pR 1 0) ≤ (qq f) f / 16 + 684 * (((BW 0) (res 1)) (res 1) * (nn (O 0)) (O 0))
  --> h3 : -((qq f) f / 16 + 684 * (((BW 0) (res 2)) (res 2) * (nn (O 0)) (O 0))) ≤ (n1 (inc f)) (tu d021 pR 2 0) ∧ (n1 (inc f)) (tu d021 pR 2 0) ≤ (qq f) f / 16 + 684 * (((BW 0) (res 2)) (res 2) * (nn (O 0)) (O 0))
  --> h4 : -((qq f) f / 16 + 684 * (((BW 0) (res 1)) (res 1) * (nn (O 0)) (O 0))) ≤ (n1 (inc f)) (tu d120 pR 1 0) ∧ (n1 (inc f)) (tu d120 pR 1 0) ≤ (qq f) f / 16 + 684 * (((BW 0) (res 1)) (res 1) * (nn (O 0)) (O 0))
  --> h5 : -((qq f) f / 16 + 684 * (((BW 0) (res 2)) (res 2) * (nn (O 0)) (O 0))) ≤ (n1 (inc f)) (tu d120 pR 2 0) ∧ (n1 (inc f)) (tu d120 pR 2 0) ≤ (qq f) f / 16 + 684 * (((BW 0) (res 2)) (res 2) * (nn (O 0)) (O 0))
  --> h6 : -((qq f) f / 16 + 684 * (((BW 0) (res 0)) (res 0) * (nn (O 1)) (O 1))) ≤ (n1 (inc f)) (tu d120 pR 0 1) ∧ (n1 (inc f)) (tu d120 pR 0 1) ≤ (qq f) f / 16 + 684 * (((BW 0) (res 0)) (res 0) * (nn (O 1)) (O 1))
  --> h7 : -((qq f) f / 16 + 684 * (((BW 0) (res 0)) (res 0) * (nn (O 1)) (O 1))) ≤ (n1 (inc f)) (tu d021 pR 0 1) ∧ (n1 (inc f)) (tu d021 pR 0 1) ≤ (qq f) f / 16 + 684 * (((BW 0) (res 0)) (res 0) * (nn (O 1)) (O 1))
  simp (disch := omega) only [n00,n11,NN_eq (s _ _)] at h1 h2 h3 h4 h5 h6 h7
  --> h1 : -((qq f) f / 16 + 684 * (NN 2 0 * π)) ≤ (n1 (inc f)) (tu d012 pR 2 0) ∧ (n1 (inc f)) (tu d012 pR 2 0) ≤ (qq f) f / 16 + 684 * (NN 2 0 * π)
  --> h2 : -((qq f) f / 16 + 684 * (NN 1 0 * π)) ≤ (n1 (inc f)) (tu d021 pR 1 0) ∧ (n1 (inc f)) (tu d021 pR 1 0) ≤ (qq f) f / 16 + 684 * (NN 1 0 * π)
  --> h3 : -((qq f) f / 16 + 684 * (NN 2 0 * π)) ≤ (n1 (inc f)) (tu d021 pR 2 0) ∧ (n1 (inc f)) (tu d021 pR 2 0) ≤ (qq f) f / 16 + 684 * (NN 2 0 * π)
  --> h4 : -((qq f) f / 16 + 684 * (NN 1 0 * π)) ≤ (n1 (inc f)) (tu d120 pR 1 0) ∧ (n1 (inc f)) (tu d120 pR 1 0) ≤ (qq f) f / 16 + 684 * (NN 1 0 * π)
  --> h5 : -((qq f) f / 16 + 684 * (NN 2 0 * π)) ≤ (n1 (inc f)) (tu d120 pR 2 0) ∧ (n1 (inc f)) (tu d120 pR 2 0) ≤ (qq f) f / 16 + 684 * (NN 2 0 * π)
  --> h6 : -((qq f) f / 16 + 684 * (NN 0 0 * (8 * π))) ≤ (n1 (inc f)) (tu d120 pR 0 1) ∧ (n1 (inc f)) (tu d120 pR 0 1) ≤ (qq f) f / 16 + 684 * (NN 0 0 * (8 * π))
  --> h7 : -((qq f) f / 16 + 684 * (NN 0 0 * (8 * π))) ≤ (n1 (inc f)) (tu d021 pR 0 1) ∧ (n1 (inc f)) (tu d021 pR 0 1) ≤ (qq f) f / 16 + 684 * (NN 0 0 * (8 * π))
  simp only [e,Asm,map_add,map_sub,map_smul,smul_eq_mul]; /-> ⊢ … ≤ JF Phi + (qq f) f + 2 * (2 * (n1 (inc f)) (tu d012 pR 2 0) + (n1 (inc f)) (tu d021 pR 1 0) + (n1 (inc f)) (tu d021 pR 2 0) - (n1 (inc f)) (tu d120 pR 1 0) - (n1 (inc f)) (tu d120 pR 2 0) + (n1 (inc f)) (tu d120 pR 0 1) - (n1 (inc f)) (tu d021 pR 0 1)) -/ linarith
lemma J_Phi (s : ∀ w < 3, Sp w (XN w)) : JF Phi = 2*(π*(8*VV 0 1+VV 1 1+3*VV 2 1)-XX 1 0 1 0+3*(XX 1 0 2 0+XX 2 0 1 0)+3*XX 2 0 2 0+(XX 1 1 0 0+XX 0 0 1 1)-3*(XX 2 1 0 0+XX 0 0 2 1)-XX 0 1 0 1) := by
  have v w (h : w < 3) : VV w 1 = ip (pF.f w) (pY.f w) := (VV_eq (s w h)).symm.trans (intU fun x _ => by simp only [pF,pY,pW,FF,WN]; /-> w : ℕ;  h : w < 3;  x : E2;  x✝ : U x  ⊢ Wt x * ss x ^ 1 * (↑(Ar w (X0 w)) x * ↑(res w + src w) x) = ss x * ↑(Ar w (X0 w)) x * (Wt x * ↑(res w + src w) x) -/ ring)
  rw [v 0 (by simp), v 1 (by simp), v 2 (by simp)]
  --> ⊢ JF Phi = 2 * (π * (8 * ip (pF.f 0) (pY.f 0) + ip (pF.f 1) (pY.f 1) + 3 * ip (pF.f 2) (pY.f 2)) - XX 1 0 1 0 + 3 * (XX 1 0 2 0 + XX 2 0 1 0) + 3 * XX 2 0 2 0 + (XX 1 1 0 0 + XX 0 0 1 1) - 3 * (XX 2 1 0 0 + XX 0 0 2 1) - XX 0 1 0 1)
  refine .trans ?_ (Asm_in pF pY)
  --> ⊢ JF Phi = (n1 (Asm pF)) (Asm pY)
  rw [Asm_Y, Asm_R, map_add, map_add, show Asm pF = inc Phi from rfl, ← Phi_q s, ← P0_s, JF]; /-> ⊢ (qq Phi) Phi + 2 * (vv Phi) P0 = (qq Phi) Phi + (vv Phi) P0 + (vv Phi) P0 -/ ring
lemma err_eq (w) : err w = ER w 0 := by
  unfold err; extract_lets x0 x1 x2 x3 t1 t2 t3 t4 t5 xn g1 g2 q p r b pr tm su zz n v ok er
  --> x0 x1 x2 x3 t1 t2 t3 t4 t5 xn g1 g2 q p : ℕ → ℕ → ℕ → ℕ → ℝ;  r : ℕ → ℕ → ℝ;  b : ℕ → ℕ → ℕ → ℝ
  --> pr tm su zz : ℕ → ℕ → ℕ → ℕ → ℝ;  n v ok er : ℕ → ℝ  ⊢ er 0 = ER w 0
  have : x0 = X0 w := rfl
  rfl
lemma final (a : ∀ w < 3, errs w < 1) (b : ∀ w < 3, ∀ k < NK, dl w k ≤ ND) : mid-tol ≤ quantity ∧ quantity ≤ mid+tol := by
  have o w (h : w < 3) : OK w 0 = 0 := by by_contra n; have := a w h; rw [errs,err_eq,ER,if_neg n] at this; /-> n : ¬OK w 0 = 0;  this : 1 < 1  ⊢ False -/ simp at this
  have s w (h : w < 3) : Sp w (XN w) := fun j J k K => ⟨b w h k K, fun d D i I => by
    --> w : ℕ;  h : w < 3;  j : ℕ;  J : j < 2;  k : ℕ;  K : k < NK;  d : ℕ;  D : d < ND;  i : ℕ;  I : i < NI
    --> ⊢ XN w j k d i = 0 ∨ dg w i ≤ d ∧ d < dl w k
    have z {n} {f : ℕ → ℝ} (h : ∑ i ∈ Finset.range n, f i = 0) {i} (l : i < n) (p : ∀ i, 0 ≤ f i) := (Finset.sum_eq_zero_iff_of_nonneg fun i _ => p i).1 h i (Finset.mem_range.2 l)
    --> z : ∀ {n : ℕ} {f : ℕ → ℝ}, ∑ i ∈ Finset.range n, f i = 0 → ∀ {i : ℕ}, i < n → (∀ (i : ℕ), 0 ≤ f i) → f i = 0
    have := o w h; unfold OK at this
    --> this : (∑ j ∈ Finset.range 2, ∑ k ∈ Finset.range NK, ∑ d ∈ Finset.range ND, ∑ i ∈ Finset.range NI, if d < dg w i ∨ dl w k ≤ d then |XN w j k d i| else 0) = 0
    have := z (z (z (z this J fun _ => by positivity) K fun _ => by positivity) D fun _ => by positivity) I fun _ => by positivity
    --> this : (if d < dg w i ∨ dl w k ≤ d then |XN w j k d i| else 0) = 0
    split_ifs at this; exact .inl (abs_eq_zero.1 this); right; /-> h✝ : ¬(d < dg w i ∨ dl w k ≤ d);  this : 0 = 0  ⊢ dg w i ≤ d ∧ d < dl w k -/ omega⟩
  have N : 0 < 64*π^3 := by positivity
  obtain ⟨l,u⟩ := quant _ fun f a => div_le_div_of_nonneg_right (J_low s f a) N.le
  --> l : (JF Phi - 2736 * π * (8 * NN 0 0 + NN 1 0 + 2 * NN 2 0)) / (64 * π ^ 3) ≤ quantity
  --> u : ∀ (f : ↥M3), As ↑f → quantity ≤ JF f / (64 * π ^ 3)
  have u := u _ Phi_as
  --> u : quantity ≤ JF Phi / (64 * π ^ 3)
  rw [div_le_iff₀ N] at l; rw [le_div_iff₀ N] at u
  --> l : JF Phi - 2736 * π * (8 * NN 0 0 + NN 1 0 + 2 * NN 2 0) ≤ quantity * (64 * π ^ 3)
  --> u : quantity * (64 * π ^ 3) ≤ JF Phi
  have n w e (h : w < 3 := by omega) : 0 ≤ NN w e := NN_eq (s w h) e ▸ integral_nonneg fun x => mul_nonneg (by unfold Wt ss uu; positivity) (mul_self_nonneg _)
  have r w c : 0 ≤ rs w c := by rw [rs_eq]; /-> ⊢ 0 ≤ ‖JJ (RF 1 w c + RF 2 w c)‖ ^ 2 -/ positivity
  have P := pi_gt_three
  --> P : 3 < π
  have p (x : ℝ) (h : 0 ≤ x) : 0 ≤ x ∧ 3*x ≤ π*x ∧ 9*π*x ≤ π^3*x := ⟨h, by gcongr, mul_le_mul_of_nonneg_right (by nlinarith [mul_pos (sub_pos.2 P) pi_pos]) h⟩
  have v w := And.intro (p _ (abs_nonneg (VV w 1-val w))) (abs_le.1 (show |π*(VV w 1-val w)| ≤ π*|VV w 1-val w| by rw [abs_mul,abs_of_pos pi_pos]))
  --> v : ∀ (w : ℕ), (0 ≤ |VV w 1 - val w| ∧ 3 * |VV w 1 - val w| ≤ π * |VV w 1 - val w| ∧ 9 * π * |VV w 1 - val w| ≤ π ^ 3 * |VV w 1 - val w|) ∧ -(π * |VV w 1 - val w|) ≤ π * (VV w 1 - val w) ∧ π * (VV w 1 - val w) ≤ π * |VV w 1 - val w|
  have m : mid*(32*π^3) = _ := div_mul_cancel₀ _ (by positivity)
  --> m : mid * (32 * π ^ 3) = π * (8 * val 0 + val 1 + 3 * val 2) - xx 1 0 1 0 / 2 + 3 * xx 1 0 2 0 + 3 * xx 2 0 2 0 / 2 + xx 1 1 0 0 - 3 * xx 2 1 0 0 - xx 0 1 0 1 / 2
  have := J_Phi s
  --> this : JF Phi = 2 * (π * (8 * VV 0 1 + VV 1 1 + 3 * VV 2 1) - XX 1 0 1 0 + 3 * (XX 1 0 2 0 + XX 2 0 1 0) + 3 * XX 2 0 2 0 + (XX 1 1 0 0 + XX 0 0 1 1) - 3 * (XX 2 1 0 0 + XX 0 0 2 1) - XX 0 1 0 1)
  constructor <;> refine le_of_mul_le_mul_right ?_ N <;> simp [tol,errs,err_eq,ER,o,Finset.sum_range_succ] <;>
    linarith [v 0,v 1,v 2,p _ (n 0 0),p _ (n 1 0),p _ (n 2 0),p _ (n 0 1),p _ (n 1 1),p _ (n 2 1),p _ (r 0 0),p _ (r 1 0),p _ (r 2 0),p _ (r 0 1),p _ (r 1 1),p _ (r 2 1),
      abs_le.1 (XX_bd s 1 0 1 0),abs_le.1 (XX_bd s 1 0 2 0),abs_le.1 (XX_bd s 2 0 2 0),abs_le.1 (XX_bd s 1 1 0 0),abs_le.1 (XX_bd s 2 1 0 0),abs_le.1 (XX_bd s 0 1 0 1)]
end Li
end

theorem main : Facts → Claim (-0.40816616526094788645463801855600029576509344652766975189227560481270449874812086058869391384658925905752799140337884577375195356582297785445515391154611883769065277539231577587984957831) ∧ ¬Claim (-0.40816616526094788645463801855600029576509344652766975189227560481270449874812086058869391384658925905752799140337884577375195356582297785445515391154611883769065277539231577587984898219) := by
  rintro ⟨a,b,c,d,-⟩
  obtain ⟨l,u⟩ := Li.final a b
  rw [zero_mul, add_zero] at c
  exact ⟨c.trans l, not_le.2 (u.trans_lt d)⟩
```
